# The shift of BeBH₂⁺ in a weak magnetic field: bounds proved in Lean

## Problem

I want rigorous lower and upper bounds on the change in the energy of the ion BeBH₂⁺ (SMILES [BeH][BH+]) when a magnetic field is switched on, in hartree. The field is uniform, along z, and of strength 0.017 in atomic units (one unit is 235,052 tesla). The change is the lowest energy with the field minus the lowest without it. In both, half of the spins point along z and half against it, so only the electrons' motion contributes. Otherwise the Hamiltonian is the nonrelativistic Coulomb one, with fixed point nuclei, and the energy includes their repulsion. The Lean file below gives their positions in bohr.

## Result

The exact value is between -0.974 and 0.974001.

## The claim in Lean 4

```lean
import Mathlib

open MeasureTheory

abbrev Space := EuclideanSpace ℝ (Fin 3)

/-- `N` quantum particles: their masses, their potential energy, and a condition on their wave function. -/
structure Particles (N : ℕ) where
  mass : Fin N → ℝ
  potential : (Fin N → Space) → ℝ
  Allowed : ((Fin N → Space) → ℝ) → Prop

def Particles.IsState {N : ℕ} (S : Particles N) (ψ : (Fin N → Space) → ℝ) : Prop :=
  ContDiff ℝ (⊤ : ℕ∞) ψ ∧ HasCompactSupport ψ ∧ S.Allowed ψ ∧ ∫ x, ψ x ^ 2 = 1

noncomputable def kinetic {N : ℕ} (mass : Fin N → ℝ) (ψ : (Fin N → Space) → ℝ)
    (x : Fin N → Space) : ℝ :=
  ∑ i, ∑ k, fderiv ℝ ψ x (Pi.single i (EuclideanSpace.single k 1)) ^ 2 / (2 * mass i)

noncomputable def Particles.energy {N : ℕ} (S : Particles N) (ψ : (Fin N → Space) → ℝ) : ℝ :=
  ∫ x, (kinetic S.mass ψ x + S.potential x * ψ x ^ 2)

noncomputable def Particles.groundEnergy {N : ℕ} (S : Particles N) : ℝ :=
  sInf (S.energy '' {ψ | S.IsState ψ})

/-- The Pauli principle for electrons, of which the first `up` have spin up and the rest spin down. -/
def Pauli {N : ℕ} (up : ℕ) (ψ : (Fin N → Space) → ℝ) : Prop :=
  ∀ i j : Fin N, i ≠ j → (i.val < up ↔ j.val < up) → ∀ x, ψ (x ∘ Equiv.swap i j) = -ψ x

/-- The Coulomb energy of electrons at `x`, among nuclei given as (charge, position). -/
noncomputable def coulomb {N : ℕ} (nuclei : List (ℝ × Space)) (x : Fin N → Space) : ℝ :=
  ∑ i, ((∑ j ∈ Finset.Iio i, 1 / ‖x i - x j‖) - (nuclei.map fun n => n.1 / ‖x i - n.2‖).sum)

/-- The Coulomb repulsion of the nuclei, with each pair counted once. -/
noncomputable def nuclearRepulsion : List (ℝ × Space) → ℝ
  | [] => 0
  | n :: rest => (rest.map fun m => n.1 * m.1 / ‖n.2 - m.2‖).sum + nuclearRepulsion rest

/-- `N` electrons, `up` of them with spin up, among fixed nuclei. -/
noncomputable def molecule (N up : ℕ) (nuclei : List (ℝ × Space)) : Particles N where
  mass _ := 1
  potential x := coulomb nuclei x + nuclearRepulsion nuclei
  Allowed := Pauli up

/-- The same particles, with a further condition on their wave function. -/
def Particles.restrict {N : ℕ} (S : Particles N) (P : ((Fin N → Space) → ℝ) → Prop) : Particles N :=
  { S with Allowed := fun ψ => S.Allowed ψ ∧ P ψ }

/-- The same particles, with `V` added to their potential energy. -/
def Particles.perturb {N : ℕ} (S : Particles N) (V : (Fin N → Space) → ℝ) : Particles N :=
  { S with potential := fun x => S.potential x + V x }

/-- The energy levels, by the min-max principle. They are counted from 0, with multiplicity. -/
noncomputable def Particles.level {N : ℕ} (S : Particles N) (k : ℕ) : ℝ :=
  sInf {E | ∃ ψ : Fin (k + 1) → (Fin N → Space) → ℝ, ∀ c : Fin (k + 1) → ℝ, ∑ a, c a ^ 2 = 1 →
    S.IsState (∑ a, c a • ψ a) ∧ S.energy (∑ a, c a • ψ a) ≤ E}

noncomputable def mean {N : ℕ} (f ψ : (Fin N → Space) → ℝ) : ℝ :=
  ∫ x, f x * ψ x ^ 2

/-- The value of `A` in the ground state, or its least value if there are several: the lower limit of
`A ψ` as the energy of `ψ` tends to the lowest. -/
noncomputable def Particles.groundValue {N : ℕ} (S : Particles N) (A : ((Fin N → Space) → ℝ) → ℝ) : ℝ :=
  sSup {a | ∃ ε > 0, ∀ ψ, S.IsState ψ → S.energy ψ ≤ S.groundEnergy + ε → a ≤ A ψ}

/-- The lowest energy of particles of charge -1 in a magnetic field with vector potential `A`, without
their spins' energy. The wave function is complex. -/
noncomputable def Particles.magneticEnergy {N : ℕ} (S : Particles N) (A : Space → Space) : ℝ :=
  sInf {E | ∃ ψ : (Fin N → Space) → ℂ, ContDiff ℝ (⊤ : ℕ∞) ψ ∧ HasCompactSupport ψ ∧
    S.Allowed (fun x => (ψ x).re) ∧ S.Allowed (fun x => (ψ x).im) ∧ (∫ x, ‖ψ x‖ ^ 2) = 1 ∧
    E = ∫ x, ((∑ i, ∑ k, ‖fderiv ℝ ψ x (Pi.single i (EuclideanSpace.single k 1)) +
      Complex.I * (A (x i) k : ℝ) * ψ x‖ ^ 2 / (2 * S.mass i)) + S.potential x * ‖ψ x‖ ^ 2)}

/-- The lowest energy in a uniform field `B` along z, if `up` of the `N` electrons have spin along it. -/
noncomputable def energyInField (B : ℝ) (N up : ℕ) (nuclei : List (ℝ × Space)) : ℝ :=
  (molecule N up nuclei).magneticEnergy (fun r => !₂[-B * r 1 / 2, B * r 0 / 2, 0]) +
    B * ((up : ℝ) - (N : ℝ) / 2)

noncomputable def nuclei : List (ℝ × Space) :=
  [(4, !₂[-1.996, 0, 0]), (5, !₂[1.699, 0, 0]), (1, !₂[-4.46, 0, 0]),
   (1, !₂[3.947, 0, 0])]

noncomputable def quantity : ℝ :=
  energyInField 0.017 10 5 nuclei - (molecule 10 5 nuclei).groundEnergy

def Claim (bound : ℝ) : Prop :=
  bound ≤ quantity
```

No numerical facts are assumed, so `Facts` below is just `True`.

## Proof

Comments that start with `-->` or `/->` are Lean's own output: what is new in the first goal and its hypotheses before the next tactic, apart from very long entries. In them, … is a subterm that hasn't changed since that goal or hypothesis was last shown.

```lean
noncomputable section
open Complex (I)
open scoped ContDiff
lemma exS : ∃ S d : ℝ → ℝ, ContDiff ℝ ∞ S ∧ (∀ x, HasDerivAt S (d x) x) ∧ (∀ x, 0 ≤ d x ∧ d x ≤ 1+1e-11) ∧ (∀ x ≤ 0, S x=0) ∧ ∀ x≥1, S x=1 := by
  let b : ContDiffBump (1/2:ℝ) := ⟨1/2-1e-12,1/2,by norm_num,by norm_num⟩
  have h (x) := (b.continuous_normed (μ:=volume)).integral_hasStrictDerivAt 0 x |>.hasDerivAt
  --> h : ∀ (x : ℝ), HasDerivAt (fun u => ∫ (x : ℝ) in 0..u, b.normed volume x) (b.normed volume x) x
  have s : Function.support (b.normed volume)=Set.Ioo 0 1 := by
    rw [b.support_normed_eq,Real.ball_eq_Ioo]; /-> ⊢ Set.Ioo (1 / 2 - b.rOut) (1 / 2 + b.rOut) = Set.Ioo 0 1 -/ norm_num [b]
  refine ⟨_,_,?_,h,fun x=>⟨b.nonneg_normed x,?_⟩,?_,?_⟩
  --> ⊢ ContDiff ℝ ∞ fun u => ∫ (x : ℝ) in 0..u, b.normed volume x
  · rw [contDiff_infty_iff_deriv]
    --> ⊢ (Differentiable ℝ …) ∧ ContDiff ℝ ∞ (deriv fun u => ∫ (x : ℝ) in 0..u, b.normed volume x)
    refine ⟨fun x=>(h x).differentiableAt,?_⟩
    --> ⊢ ContDiff ℝ ∞ (deriv fun u => ∫ (x : ℝ) in 0..u, b.normed volume x)
    rw [funext fun x=>(h x).deriv]; /-> ⊢ ContDiff ℝ ∞ (b.normed volume) -/ exact b.contDiff_normed
  --> x : ℝ  ⊢ b.normed volume x ≤ 1 + 1e-11
  · refine (show b.normed volume x ≤ 1/volume.real (Metric.closedBall (1/2:ℝ) b.rIn) from div_le_div₀ zero_le_one b.le_one (by rw [Real.volume_real_closedBall b.rIn_pos.le]; norm_num [b]) (b.measure_closedBall_le_integral volume)).trans ?_
    --> ⊢ 1 / volume.real (Metric.closedBall (1 / 2) b.rIn) ≤ 1 + 1e-11
    rw [Real.volume_real_closedBall b.rIn_pos.le]; /-> ⊢ 1 / (2 * b.rIn) ≤ 1 + 1e-11 -/ norm_num [b]
  --> ⊢ ∀ x ≤ 0, ∫ (x : ℝ) in 0..x, b.normed volume x = 0
  · intro x hx
    --> x : ℝ;  hx : x ≤ 0
    rw [intervalIntegral.integral_of_ge hx,setIntegral_eq_zero_of_forall_eq_zero,neg_zero]
    --> ⊢ ∀ x_1 ∈ Set.Ioc x 0, b.normed volume x_1 = 0
    intro y hy
    --> y : ℝ;  hy : y ∈ Set.Ioc x 0  ⊢ b.normed volume y = 0
    apply Function.notMem_support.1
    --> ⊢ y ∉ Function.support (b.normed volume)
    rw [s]; /-> ⊢ y ∉ Set.Ioo 0 1 -/ exact fun h=>not_lt.2 hy.2 h.1
  --> ⊢ ∀ x ≥ 1, ∫ (x : ℝ) in 0..x, b.normed volume x = 1
  · intro x hx
    --> x : ℝ;  hx : x ≥ 1
    rw [intervalIntegral.integral_eq_integral_of_support_subset,b.integral_normed]
    --> ⊢ Function.support (b.normed volume) ⊆ Set.Ioc 0 x
    rw [s]; /-> ⊢ Set.Ioo 0 1 ⊆ Set.Ioc 0 x -/ exact fun y h=>⟨h.1,h.2.le.trans hx⟩
def S := exS.choose
def S' := exS.choose_spec.choose
@[fun_prop] lemma Sc : ContDiff ℝ ∞ S := exS.choose_spec.choose_spec.1
lemma Sd : ∀ x, HasDerivAt S (S' x) x := exS.choose_spec.choose_spec.2.1
lemma Sb : ∀ x, 0 ≤ S' x ∧ S' x ≤ 1+1e-11 := exS.choose_spec.choose_spec.2.2.1
lemma S0 : ∀ x ≤ 0, S x=0 := exS.choose_spec.choose_spec.2.2.2.1
lemma S1 : ∀ x≥1, S x=1 := exS.choose_spec.choose_spec.2.2.2.2
lemma Sn {x:ℝ} (h:x∈Set.Ioo 0 1) : 0 ≤ S x ∧ S x ≤ 1 ∧ S x-x ≤ 1e-11 ∧ x-S x ≤ 1e-11 := by
  have m := monotone_of_hasDerivAt_nonneg Sd fun x=>(Sb x).1
  --> m : Monotone S
  have l := image_sub_le_mul_sub_of_deriv_le (fun x=>(Sd x).differentiableAt) (fun x=>(Sd x).deriv.trans_le (Sb x).2)
  --> l : ∀ ⦃x y : ℝ⦄, x ≤ y → S y - S x ≤ (1 + 1e-11) * (y - x)
  have := m h.1.le; have := m h.2.le; have := l h.1.le; have := l h.2.le
  --> this✝² : S 0 ≤ S x;  this✝¹ : S x ≤ S 1;  this✝ : S x - S 0 ≤ (1 + 1e-11) * (x - 0)
  --> this : S 1 - S x ≤ (1 + 1e-11) * (1 - x)
  refine ⟨?_,?_,?_,?_⟩ <;> linarith [S0 0 le_rfl,S1 1 le_rfl,h.1,h.2]
def ee (y:ℝ) : ℂ := Complex.exp (y*I)
@[fun_prop] lemma orc : ContDiff ℝ ∞ (fun x:ℝ=>(x:ℂ)) := Complex.ofRealCLM.contDiff
@[fun_prop] lemma eec : ContDiff ℝ ∞ ee := by unfold ee; fun_prop
lemma eea (x y) : ee (x+y)=ee x*ee y := by simp [ee,add_mul,Complex.exp_add]
@[simp] lemma een (x) : ‖ee x‖=1 := by simp [ee]
lemma eed {f:ℝ→ℝ} {d x} (h:HasDerivAt f d x) : HasDerivAt (fun t=>ee (f t)) (ee (f x)*(d*I)) x := (h.ofReal_comp.mul_const I).cexp
lemma ns (z:ℂ) : ‖z‖^2=z.re^2+z.im^2 := by rw [Complex.sq_norm,Complex.normSq_apply]; ring
def G (n:ℝ) (p:ℝ×ℝ) : ℂ := ee (n*p.2)*(1+S (p.1-n)*(ee p.2-1))
def gg (p:ℝ×ℝ) := G ⌊p.1⌋ p
lemma ggc : ContDiff ℝ ∞ gg := by
  refine contDiff_iff_contDiffAt.2 fun p=>?_
  --> p : ℝ × ℝ  ⊢ ContDiffAt ℝ ∞ gg p
  have a := Int.floor_le p.1
  --> a : ↑⌊p.1⌋ ≤ p.1
  have b := Int.lt_floor_add_one p.1
  --> b : p.1 < ↑⌊p.1⌋ + 1
  generalize ⌊p.1⌋=n at a b
  --> n : ℤ;  a : ↑n ≤ p.1;  b : p.1 < ↑n + 1
  have c : ContDiff ℝ ∞ fun q=>G (n-1) q+G n q-ee (n*q.2) := by unfold G; /-> ⊢ ContDiff ℝ ∞ fun q => ee ((↑n - 1) * q.2) * (1 + ↑(S (q.1 - (↑n - 1))) * (ee q.2 - 1)) + ee (↑n * q.2) * (1 + ↑(S (q.1 - ↑n)) * (ee q.2 - 1)) - ee (↑n * q.2) -/ fun_prop
  apply c.contDiffAt.congr_of_eventuallyEq
  --> ⊢ gg =ᶠ[nhds p] fun q => G (↑n - 1) q + G (↑n) q - ee (↑n * q.2)
  filter_upwards [continuous_fst.continuousAt.eventually (Ioo_mem_nhds (show (n:ℝ)-1<p.1 by linarith) b)] with q h
  --> q : ℝ × ℝ;  h : ↑n - 1 < q.1 ∧ q.1 < ↑n + 1  ⊢ gg q = G (↑n - 1) q + G (↑n) q - ee (↑n * q.2)
  rcases le_or_gt (n:ℝ) q.1 with k|k
  --> k : ↑n ≤ q.1
  · rw [gg,Int.floor_eq_iff.2 ⟨k,h.2⟩]
    --> ⊢ G (↑n) q = G (↑n - 1) q + G (↑n) q - ee (↑n * q.2)
    have : G (n-1) q=ee (n*q.2) := by
      rw [G,S1 _ (by linarith)]; /-> ⊢ ee ((↑n - 1) * q.2) * (1 + ↑1 * (ee q.2 - 1)) = ee (↑n * q.2) -/ simp [←eea,sub_mul]
    rw [this]; /-> ⊢ G (↑n) q = ee (↑n * q.2) + G (↑n) q - ee (↑n * q.2) -/ ring
  --> k : q.1 < ↑n
  · have : ⌊q.1⌋=n-1 := Int.floor_eq_iff.2 (by push_cast; /-> ⊢ ↑n - 1 ≤ q.1 ∧ q.1 < ↑n - 1 + 1 -/ constructor <;> linarith [h.1])
    simp [gg,this,G,S0 (q.1-n) (by linarith)]
def nn (z:ℂ) : ℂ := (√(‖z‖^2+8e-9))⁻¹ • z
def ff (p) := nn (gg p)
@[fun_prop] lemma ffc : ContDiff ℝ ∞ ff :=
  ((((ggc.norm_sq ℝ).add contDiff_const).sqrt fun x=>by positivity).inv fun x=>by positivity).smul ggc
lemma nnn (z) : ‖nn z‖^2=1-8e-9/(‖z‖^2+8e-9) := by
  rw [nn,norm_smul,mul_pow,Real.norm_eq_abs,sq_abs,inv_pow,Real.sq_sqrt (by positivity)]; field_simp; /-> ⊢ ‖z‖ ^ 2 = ‖z‖ ^ 2 + 8e-9 - 8e-9 -/ ring
lemma ff1 (p) : ‖ff p‖^2 ≤ 1 := by rw [ff,nnn]; /-> ⊢ 1 - 8e-9 / (‖gg p‖ ^ 2 + 8e-9) ≤ 1 -/ exact sub_le_self _ (by positivity)
lemma fx (x y) : ff (x+1,y)=ee y*ff (x,y) := by
  have : gg (x+1,y)=ee y*gg (x,y) := by simp [gg,G,add_mul,eea]; /-> ⊢ ee (↑⌊x⌋ * y) * ee y * (1 + ↑(S (Int.fract x)) * (ee y - 1)) = ee y * (ee (↑⌊x⌋ * y) * (1 + ↑(S (Int.fract x)) * (ee y - 1))) -/ ring
  simp [ff,this,nn]; /-> ⊢ (↑√(‖gg (x, y)‖ ^ 2 + 8e-9))⁻¹ * (ee y * gg (x, y)) = ee y * ((↑√(‖gg (x, y)‖ ^ 2 + 8e-9))⁻¹ * gg (x, y)) -/ ring
lemma fy (x y) : ff (x,y+2*Real.pi)=ff (x,y) := by
  have h (n:ℤ) : ee (n*(2*Real.pi))=1 := by simpa [ee,mul_assoc] using Complex.exp_int_mul_two_pi_mul_I n
  have k : ee (2*Real.pi)=1 := by simpa using h 1
  simp only [ff,gg,G,mul_add,eea,h,k,mul_one]
def uu (p) := fderiv ℝ ff p (1,0)
def vv (p:ℝ×ℝ) := fderiv ℝ ff p (0,1)-I*p.1*ff p
lemma fd (p) : HasFDerivAt ff (fderiv ℝ ff p) p := (ffc.differentiable (by simp) p).hasFDerivAt
lemma ud (x y) : HasDerivAt (fun t=>ff (t,y)) (uu (x,y)) x :=
  (fd _).comp_hasDerivAt x ((hasDerivAt_id' x).prodMk (hasDerivAt_const x y))
lemma vd (x y) : HasDerivAt (fun t=>ff (x,t)) (fderiv ℝ ff (x,y) (0,1)) y :=
  (fd _).comp_hasDerivAt y ((hasDerivAt_const y x).prodMk (hasDerivAt_id' y))
def QP (u:ℝ×ℝ→ℂ) := Continuous u ∧ (∀ x y,u (x+1,y)=ee y*u (x,y)) ∧ ∀ x y,u (x,y+2*Real.pi)=u (x,y)
lemma qf : QP ff := ⟨ffc.continuous,fx,fy⟩
lemma qu : QP uu := by
  refine ⟨(ffc.continuous_fderiv (by simp)).clm_apply continuous_const,fun x y=>?_,fun x y=>?_⟩
  --> x y : ℝ  ⊢ uu (x + 1, y) = ee y * uu (x, y)
  · have := (ud (x+1) y).comp_add_const x 1
    --> this : HasDerivAt (fun x => ff (x + 1, y)) (uu (x + 1, y)) x
    simp only [fx] at this; /-> this : HasDerivAt (fun x => ee y * ff (x, y)) (uu (x + 1, y)) x -/ exact this.unique ((ud x y).const_mul _)
  --> x y : ℝ  ⊢ uu (x, y + 2 * Real.pi) = uu (x, y)
  · have := ud x (y+2*Real.pi)
    --> this : HasDerivAt (fun t => ff (t, y + 2 * Real.pi)) (uu (x, y + 2 * Real.pi)) x
    simp only [fy] at this; /-> this : HasDerivAt (fun t => ff (t, y)) (uu (x, y + 2 * Real.pi)) x -/ exact this.unique (ud x y)
lemma qv : QP vv := by
  refine ⟨((ffc.continuous_fderiv (by simp)).clm_apply continuous_const).sub (Continuous.mul (by fun_prop) qf.1),fun x y=>?_,fun x y=>?_⟩
  --> x y : ℝ  ⊢ vv (x + 1, y) = ee y * vv (x, y)
  · have := vd (x+1) y
    --> this : HasDerivAt (fun t => ff (x + 1, t)) ((fderiv ℝ ff (x + 1, y)) (0, 1)) y
    simp only [fx] at this
    --> this : HasDerivAt (fun t => ee t * ff (x, t)) ((fderiv ℝ ff (x + 1, y)) (0, 1)) y
    simp [vv,this.unique ((eed (hasDerivAt_id' y)).mul (vd x y)),fx]; /-> ⊢ ee y * I * ff (x, y) + ee y * (fderiv ℝ ff (x, y)) (0, 1) - I * (↑x + 1) * (ee y * ff (x, y)) = ee y * ((fderiv ℝ ff (x, y)) (0, 1) - I * ↑x * ff (x, y)) -/ ring
  --> x y : ℝ  ⊢ vv (x, y + 2 * Real.pi) = vv (x, y)
  · have := (vd x (y+2*Real.pi)).comp_add_const y _
    --> this : HasDerivAt (fun x_1 => ff (x, x_1 + 2 * Real.pi)) ((fderiv ℝ ff (x, y + 2 * Real.pi)) (0, 1)) y
    simp only [fy] at this; /-> this : HasDerivAt (fun x_1 => ff (x, x_1)) ((fderiv ℝ ff (x, y + 2 * Real.pi)) (0, 1)) y -/ simp only [vv,this.unique (vd x y),fy]
def dn (z w:ℂ) : ℂ := (√(‖z‖^2+8e-9))⁻¹ • (w-((z.re*w.re+z.im*w.im)/(‖z‖^2+8e-9)) • z)
lemma nd {g:ℝ→ℂ} {w x} (h:HasDerivAt g w x) : HasDerivAt (fun t=>nn (g t)) (dn (g x) w) x := by
  refine ((((h.norm_sq.add_const 8e-9).sqrt (by positivity)).fun_inv (by positivity)).smul h).congr_deriv ?_
  --> ⊢ (√(‖g x‖ ^ 2 + 8e-9))⁻¹ • w + (-(2 * inner ℝ (g x) w / (2 * √(‖g x‖ ^ 2 + 8e-9))) / √(‖g x‖ ^ 2 + 8e-9) ^ 2) • g x = dn (g x) w
  rw [Real.sq_sqrt (by positivity),dn]
  --> ⊢ (√(‖g x‖ ^ 2 + 8e-9))⁻¹ • w + (… / (‖g x‖ ^ 2 + 8e-9)) • g x = (√(‖g x‖ ^ 2 + 8e-9))⁻¹ • (w - (((g x).re * w.re + (g x).im * w.im) / (‖g x‖ ^ 2 + 8e-9)) • g x)
  have : inner ℝ (g x) w=(g x).re*w.re+(g x).im*w.im := by simp [Complex.inner]; /-> ⊢ w.re * (g x).re + w.im * (g x).im = (g x).re * w.re + (g x).im * w.im -/ ring
  rw [this]; generalize ‖g x‖^2+8e-9=Q; /-> Q : ℝ  ⊢ (√Q)⁻¹ • w + (-(2 * ((g x).re * w.re + (g x).im * w.im) / (2 * √Q)) / Q) • g x = (√Q)⁻¹ • (w - (((g x).re * w.re + (g x).im * w.im) / Q) • g x) -/ module
lemma dnn (z w) : ‖dn z w‖^2=((z.re*w.im-z.im*w.re)^2*(‖z‖^2+2*8e-9)+‖w‖^2*8e-9^2)/(‖z‖^2+8e-9)^3 := by
  rw [dn,norm_smul,mul_pow,Real.norm_eq_abs,sq_abs,inv_pow,Real.sq_sqrt (by positivity)]
  --> ⊢ (‖z‖ ^ 2 + 8e-9)⁻¹ * ‖w - ((z.re * w.re + z.im * w.im) / (‖z‖ ^ 2 + 8e-9)) • z‖ ^ 2 = …
  simp only [ns,Complex.sub_re,Complex.sub_im,Complex.smul_re,Complex.smul_im,smul_eq_mul]
  --> ⊢ (z.re ^ 2 + z.im ^ 2 + 8e-9)⁻¹ * ((w.re - (z.re * w.re + z.im * w.im) / (z.re ^ 2 + z.im ^ 2 + 8e-9) * z.re) ^ 2 + (w.im - (z.re * w.re + z.im * w.im) / (z.re ^ 2 + z.im ^ 2 + 8e-9) * z.im) ^ 2) = ((z.re * w.im - z.im * w.re) ^ 2 * (z.re ^ 2 + z.im ^ 2 + 2 * 8e-9) + (w.re ^ 2 + w.im ^ 2) * 8e-9 ^ 2) / (z.re ^ 2 + z.im ^ 2 + 8e-9) ^ 3
  field_simp; /-> ⊢ ((z.re ^ 2 + z.im ^ 2 + 8e-9) * w.re - z.re * (z.re * w.re + z.im * w.im)) ^ 2 + ((z.re ^ 2 + z.im ^ 2 + 8e-9) * w.im - z.im * (z.re * w.re + z.im * w.im)) ^ 2 = (z.re * w.im - z.im * w.re) ^ 2 * (z.re ^ 2 + z.im ^ 2 + 8e-9 * 2) + 8e-9 ^ 2 * (w.re ^ 2 + w.im ^ 2) -/ ring
lemma eer (y) : (ee y).re=Real.cos y := by simp [ee]
lemma eei (y) : (ee y).im=Real.sin y := by simp [ee]
lemma zn (s y:ℝ) : ‖1+s*(ee y-1)‖^2=1-2*(s*(1-s))*(1-Real.cos y) := by
  rw [ns]; simp [eer,eei]; /-> ⊢ (1 + s * (Real.cos y - 1)) ^ 2 + (s * Real.sin y) ^ 2 = 1 - 2 * (s * (1 - s)) * (1 - Real.cos y) -/ linear_combination s^2*Real.sin_sq_add_cos_sq y
lemma core (s y:ℝ) (h:0 ≤ s) (k:s ≤ 1) (z) (hz:z=1+s*(ee y-1)) : ‖dn z (ee y-1)‖^2+16*‖dn z (I*s*(1-s)*(ee y-1))‖^2 ≤ 4/(‖z‖^2+4e-9) := by
  have q := zn s y
  --> q : ‖1 + ↑s * (ee y - 1)‖ ^ 2 = 1 - 2 * (s * (1 - s)) * (1 - Real.cos y)
  rw [←hz] at q
  --> q : ‖z‖ ^ 2 = 1 - 2 * (s * (1 - s)) * (1 - Real.cos y)
  have t := Real.sin_sq_add_cos_sq y
  --> t : Real.sin y ^ 2 + Real.cos y ^ 2 = 1
  have c1 := Real.cos_le_one y
  --> c1 : Real.cos y ≤ 1
  have c2 := Real.neg_one_le_cos y
  --> c2 : -1 ≤ Real.cos y
  have m : (4*s*(1-s))^2 ≤ 1 := pow_le_one₀ (by nlinarith) (by nlinarith [sq_nonneg (2*s-1)])
  set a := ee y-1 with ha
  --> ⊢ ‖dn z a‖ ^ 2 + 16 * ‖dn z (I * ↑s * (1 - ↑s) * a)‖ ^ 2 ≤ 4 / (‖z‖ ^ 2 + 4e-9)
  set b := I*s*(1-s)*a with hb
  --> ⊢ ‖dn z a‖ ^ 2 + 16 * ‖dn z b‖ ^ 2 ≤ 4 / (‖z‖ ^ 2 + 4e-9)
  have a1 : ‖a‖^2=2-2*Real.cos y := by rw [ns]; simp [ha,eer,eei]; /-> ⊢ (Real.cos y - 1) ^ 2 + Real.sin y ^ 2 = 2 - 2 * Real.cos y -/ linarith
  have b1 : 16*‖b‖^2=(4*s*(1-s))^2*‖a‖^2 := by rw [ns,ns]; simp [hb]; /-> ⊢ 16 * ((s * (1 - s) * a.im) ^ 2 + (s * (1 - s) * a.re) ^ 2) = (4 * s * (1 - s)) ^ 2 * (a.re ^ 2 + a.im ^ 2) -/ ring
  have a2 : z.re*a.im-z.im*a.re=Real.sin y := by simp [hz,ha,eer,eei]; /-> ⊢ (1 + s * (Real.cos y - 1)) * Real.sin y - s * Real.sin y * (Real.cos y - 1) = Real.sin y -/ ring
  have b2 : z.re*b.im-z.im*b.re=s*(1-s)*(2*s-1)*(1-Real.cos y) := by
    simp [hz,hb,ha,eer,eei]; /-> ⊢ (1 + s * (Real.cos y - 1)) * (s * (1 - s) * (Real.cos y - 1)) + s * Real.sin y * (s * (1 - s) * Real.sin y) = … -/ linear_combination s^2*(1-s)*t
  have W : ‖a‖^2+16*‖b‖^2 ≤ 8 := by linarith [mul_le_mul_of_nonneg_right m (sq_nonneg ‖a‖)]
  have J : (z.re*a.im-z.im*a.re)^2+16*(z.re*b.im-z.im*b.re)^2 ≤ 4*‖z‖^2 := by
    rw [a2,b2,q]
    --> ⊢ Real.sin y ^ 2 + 16 * (s * (1 - s) * (2 * s - 1) * (1 - Real.cos y)) ^ 2 ≤ 4 * (1 - 2 * (s * (1 - s)) * (1 - Real.cos y))
    linarith [mul_le_mul_of_nonneg_right m (sq_nonneg ((2*s-1)*(1-Real.cos y))),sq_nonneg (1+Real.cos y),mul_le_mul_of_nonneg_right (Real.cos_sq_le_one y) (sq_nonneg (2*s-1))]
  calc _  ≤  (4*‖z‖^2*(‖z‖^2+2*8e-9)+8*8e-9^2)/(‖z‖^2+8e-9)^3 := by
        rw [dnn,dnn,←mul_div_assoc,←add_div]
        --> ⊢ ((z.re * a.im - z.im * a.re) ^ 2 * (‖z‖ ^ 2 + 2 * 8e-9) + ‖a‖ ^ 2 * 8e-9 ^ 2 + 16 * ((z.re * b.im - z.im * b.re) ^ 2 * (‖z‖ ^ 2 + 2 * 8e-9) + ‖b‖ ^ 2 * 8e-9 ^ 2)) / (‖z‖ ^ 2 + 8e-9) ^ 3 ≤ …
        apply div_le_div_of_nonneg_right _ (by positivity)
        --> ⊢ … + … ≤ 4 * ‖z‖ ^ 2 * (‖z‖ ^ 2 + 2 * 8e-9) + 8 * 8e-9 ^ 2
        linarith [mul_le_mul_of_nonneg_right J (sq_nonneg ‖z‖)]
    _  ≤  _ := by
        rw [div_le_div_iff₀ (by positivity) (by positivity)]
        --> ⊢ (4 * ‖z‖ ^ 2 * (‖z‖ ^ 2 + 2 * 8e-9) + 8 * 8e-9 ^ 2) * (‖z‖ ^ 2 + 4e-9) ≤ 4 * (‖z‖ ^ 2 + 8e-9) ^ 3
        linarith [sq_nonneg ‖z‖,sq_nonneg (‖z‖^2)]
def den (p:ℝ×ℝ) := 1+3.9e-9-2*(p.1*(1-p.1))*(1-Real.cos p.2)
lemma denp (p) : 0<den p := by
  unfold den; /-> ⊢ 0 < 1 + 39e-10 - 2 * (p.1 * (1 - p.1)) * (1 - Real.cos p.2) -/ linarith [Real.neg_one_le_cos p.2,mul_le_mul_of_nonneg_right (Real.cos_le_one p.2) (sq_nonneg (2*p.1-1))]
lemma cell (x y:ℝ) (h:x∈Set.Ioo 0 1) : 1-‖ff (x,y)‖^2 ≤ 8e-9*(den (x,y))⁻¹ ∧ ‖uu (x,y)‖^2+16*‖vv (x,y)‖^2 ≤ 4.001*(den (x,y))⁻¹ := by
  have e (x y:ℝ) (h:x∈Set.Ioo 0 1) : ff (x,y)=nn (1+S x*(ee y-1)) := by
    simp [ff,gg,Int.floor_eq_zero_iff.2 ⟨h.1.le,h.2⟩,G,ee]
  obtain ⟨s0,s1,s2,s3⟩ := Sn h
  --> s0 : 0 ≤ S x;  s1 : S x ≤ 1;  s2 : S x - x ≤ 1e-11;  s3 : x - S x ≤ 1e-11
  obtain ⟨z,hz⟩ : ∃ z,z=1+S x*(ee y-1) := ⟨_,rfl⟩
  have c := core _ y s0 s1 z hz
  --> c : ‖dn z (ee y - 1)‖ ^ 2 + 16 * ‖dn z (I * ↑(S x) * (1 - ↑(S x)) * (ee y - 1))‖ ^ 2 ≤ 4 / (‖z‖ ^ 2 + 4e-9)
  have dp := denp (x,y)
  --> dp : 0 < den (x, y)
  have cy := sub_nonneg.2 (Real.cos_le_one y)
  --> cy : 0 ≤ 1 - Real.cos y
  have d : den (x,y) ≤ ‖z‖^2+4e-9 := by
    have : S x*(1-S x) ≤ x*(1-x)+1e-11 := by nlinarith [h.1,h.2,sq_nonneg (S x-x)]
    rw [hz,zn]; dsimp [den]; /-> ⊢ 1 + 39e-10 - 2 * (x * (1 - x)) * (1 - Real.cos y) ≤ 1 - 2 * (S x * (1 - S x)) * (1 - Real.cos y) + 4e-9 -/ linarith [mul_le_mul_of_nonneg_right this cy,Real.neg_one_le_cos y]
  constructor
  --> ⊢ 1 - ‖ff (x, y)‖ ^ 2 ≤ 8e-9 * (den (x, y))⁻¹
  · rw [e x y h,←hz,nnn,sub_sub_cancel,div_eq_mul_inv]; gcongr; /-> ⊢ den (x, y) ≤ ‖z‖ ^ 2 + 8e-9 -/ linarith
  --> ⊢ ‖uu (x, y)‖ ^ 2 + 16 * ‖vv (x, y)‖ ^ 2 ≤ 4.001 * (den (x, y))⁻¹
  have u : uu (x,y)=S' x • dn z (ee y-1) := by
    rw [(ud x y).unique ((nd (((Sd x).ofReal_comp.mul_const (ee y-1)).const_add 1)).congr_of_eventuallyEq (by filter_upwards [Ioo_mem_nhds h.1 h.2] with t ht using e t y ht)),←hz]
    --> ⊢ dn z (↑(S' x) * (ee y - 1)) = S' x • dn z (ee y - 1)
    unfold dn; generalize ‖z‖^2+8e-9=Q; simp; /-> Q : ℝ  ⊢ (↑√Q)⁻¹ * (↑(S' x) * (ee y - 1) - (↑z.re * (↑(S' x) * (↑(ee y).re - 1)) + ↑z.im * (↑(S' x) * ↑(ee y).im)) / ↑Q * z) = ↑(S' x) * ((↑√Q)⁻¹ * (ee y - 1 - (↑z.re * (↑(ee y).re - 1) + ↑z.im * ↑(ee y).im) / ↑Q * z)) -/ ring
  have v : vv (x,y)=dn z (I*S x*(1-S x)*(ee y-1))+I*(S x-x:ℝ)*ff (x,y) := by
    have := vd x y
    --> this : HasDerivAt (fun t => ff (x, t)) ((fderiv ℝ ff (x, y)) (0, 1)) y
    simp only [e x _ h] at this
    --> this : HasDerivAt (fun t => nn (1 + ↑(S x) * (ee t - 1))) ((fderiv ℝ ff (x, y)) (0, 1)) y
    rw [vv,this.unique (nd ((((eed (hasDerivAt_id' y)).sub_const 1).const_mul (S x:ℂ)).const_add 1)),e x y h,←hz]
    --> ⊢ dn z (↑(S x) * (ee y * (↑1 * I))) - I * ↑(x, y).1 * nn z = … + I * ↑(S x - x) * nn z
    rw [show S x*(ee y*((1:ℝ)*I))=I*S x*(1-S x)*(ee y-1)+I*S x*z by rw [hz]; push_cast; /-> ⊢ ↑(S x) * (ee y * (1 * I)) = I * ↑(S x) * (1 - ↑(S x)) * (ee y - 1) + I * ↑(S x) * (1 + ↑(S x) * (ee y - 1)) -/ ring]
    --> ⊢ dn z (I * ↑(S x) * (1 - ↑(S x)) * (ee y - 1) + I * ↑(S x) * z) - I * ↑(x, y).1 * nn z = …
    generalize I*S x*(1-S x)*(ee y-1)=w
    --> w : ℂ  ⊢ dn z (w + I * ↑(S x) * z) - I * ↑(x, y).1 * nn z = dn z w + I * ↑(S x - x) * nn z
    unfold dn nn; generalize ‖z‖^2+8e-9=Q; simp; /-> Q : ℝ  ⊢ (↑√Q)⁻¹ * (w + I * ↑(S x) * z - (↑z.re * (↑w.re + -(↑(S x) * ↑z.im)) + ↑z.im * (↑w.im + ↑(S x) * ↑z.re)) / ↑Q * z) - I * ↑x * ((↑√Q)⁻¹ * z) = (↑√Q)⁻¹ * (w - (↑z.re * ↑w.re + ↑z.im * ↑w.im) / ↑Q * z) + I * (↑(S x) - ↑x) * ((↑√Q)⁻¹ * z) -/ ring
  generalize dn z (I*S x*(1-S x)*(ee y-1))=b at *
  --> b : ℂ;  c : ‖dn z (ee y - 1)‖ ^ 2 + 16 * ‖b‖ ^ 2 ≤ 4 / (‖z‖ ^ 2 + 4e-9)
  --> v : vv (x, y) = b + I * ↑(S x - x) * ff (x, y)
  generalize dn z (ee y-1)=a at *
  --> a : ℂ;  u : uu (x, y) = S' x • a;  c : ‖a‖ ^ 2 + 16 * ‖b‖ ^ 2 ≤ 4 / (‖z‖ ^ 2 + 4e-9)
  have u1 : ‖uu (x,y)‖ ≤ (1+1e-11)*‖a‖ := by rw [u,norm_smul,Real.norm_of_nonneg (Sb x).1]; gcongr; /-> ⊢ S' x ≤ 1 + 1e-11 -/ exact (Sb x).2
  have v1 : ‖vv (x,y)‖ ≤ ‖b‖+1e-11*1 := by
    rw [v]; apply norm_add_le_of_le le_rfl
    --> ⊢ ‖I * ↑(S x - x) * ff (x, y)‖ ≤ 1e-11 * 1
    rw [norm_mul,norm_mul,Complex.norm_I,one_mul,Complex.norm_real]; gcongr
    --> ⊢ ‖S x - x‖ ≤ 1e-11
    · exact abs_sub_le_iff.2 ⟨s2,s3⟩
    --> ⊢ ‖ff (x, y)‖ ≤ 1
    · simpa using ff1 (x,y)
  have c2 := c.trans (div_le_div_of_nonneg_left (by norm_num) dp d)
  --> c2 : ‖a‖ ^ 2 + 16 * ‖b‖ ^ 2 ≤ 4 / den (x, y)
  have : 2⁻¹ ≤ (den (x,y))⁻¹ := inv_anti₀ dp (by dsimp [den]; /-> ⊢ 1 + 39e-10 - 2 * (x * (1 - x)) * (1 - Real.cos y) ≤ 2 -/ linarith [mul_nonneg (mul_nonneg h.1.le (sub_nonneg.2 h.2.le)) cy])
  rw [div_eq_mul_inv] at c2
  --> c2 : ‖a‖ ^ 2 + 16 * ‖b‖ ^ 2 ≤ 4 * (den (x, y))⁻¹
  linarith [pow_le_pow_left₀ (norm_nonneg _) u1 2,pow_le_pow_left₀ (norm_nonneg _) v1 2,sq_nonneg ‖a‖,sq_nonneg ‖b‖,sq_nonneg (‖b‖-1)]
lemma pois (a b r:ℝ) (hr:0<r) (e:r^2=a^2-b^2) (p:∀ y,0<a+b*Real.cos y) : ∫ y in 0..2*Real.pi,(a+b*Real.cos y)⁻¹=2*Real.pi/r := by
  rw [intervalIntegral.integral_eq_sub_of_hasDerivAt (f:=fun y=>(y-2*Real.arctan (b*Real.sin y/(a+r+b*Real.cos y)))/r)]
  --> ⊢ (2 * Real.pi - 2 * Real.arctan (b * Real.sin (2 * Real.pi) / (a + r + b * Real.cos (2 * Real.pi)))) / r - (0 - 2 * Real.arctan (b * Real.sin 0 / (a + r + b * Real.cos 0))) / r = 2 * Real.pi / r
  · simp
  --> ⊢ ∀ x ∈ Set.uIcc 0 (2 * Real.pi), HasDerivAt (fun y => (y - 2 * Real.arctan (b * Real.sin y / (a + r + b * Real.cos y))) / r) (a + b * Real.cos x)⁻¹ x
  · intro y _
    --> y : ℝ;  a✝ : y ∈ Set.uIcc 0 (2 * Real.pi)  ⊢ HasDerivAt … (a + b * Real.cos y)⁻¹ y
    have := p y
    --> this : 0 < a + b * Real.cos y
    have q : 0<a+r+b*Real.cos y := by linarith
    refine (((hasDerivAt_id' y).sub ((((Real.hasDerivAt_sin y).const_mul b).fun_div (((Real.hasDerivAt_cos y).const_mul b).const_add (a+r)) q.ne').arctan.const_mul 2)).div_const r).congr_deriv ?_
    --> ⊢ (1 - 2 * (1 / (1 + … ^ 2) * ((b * Real.cos y * (a + r + b * Real.cos y) - b * Real.sin y * (b * -Real.sin y)) / (a + r + b * Real.cos y) ^ 2))) / r = (a + b * Real.cos y)⁻¹
    have t := Real.sin_sq_add_cos_sq y
    --> t : Real.sin y ^ 2 + Real.cos y ^ 2 = 1
    field_simp; /-> ⊢ ((a + r + b * Real.cos y) ^ 2 + b ^ 2 * Real.sin y ^ 2 - 2 * b * (Real.cos y * (a + r + b * Real.cos y) - -(b * Real.sin y ^ 2))) * (a + b * Real.cos y) = r * ((a + r + b * Real.cos y) ^ 2 + b ^ 2 * Real.sin y ^ 2) -/ grind
  --> ⊢ IntervalIntegrable (fun y => (a + b * Real.cos y)⁻¹) volume 0 (2 * Real.pi)
  · exact (Continuous.inv₀ (by fun_prop) fun y=>(p y).ne').intervalIntegrable _ _
def mu : Measure (ℝ×ℝ) := (volume.restrict (Set.Ioc 0 1)).prod (volume.restrict (Set.Ioc 0 (2*Real.pi)))
instance : IsFiniteMeasure mu := by unfold mu; /-> ⊢ IsFiniteMeasure ((volume.restrict (Set.Ioc 0 1)).prod (volume.restrict (Set.Ioc 0 (2 * Real.pi)))) -/ infer_instance
lemma mi {P:ℝ×ℝ→ℝ} (h:Continuous P) : Integrable P mu := by
  rw [mu,Measure.prod_restrict]
  --> ⊢ Integrable P ((volume.prod volume).restrict (Set.Ioc 0 1 ×ˢ Set.Ioc 0 (2 * Real.pi)))
  exact (h.continuousOn.integrableOn_compact (isCompact_Icc.prod isCompact_Icc)).mono_set (Set.prod_mono Set.Ioc_subset_Icc_self Set.Ioc_subset_Icc_self)
lemma me {P:ℝ×ℝ→ℝ} (h:Continuous P) : ∫ p,P p ∂mu=∫ x in 0..1,∫ y in 0..2*Real.pi,P (x,y) := by
  simp only [intervalIntegral.integral_of_le zero_le_one,intervalIntegral.integral_of_le Real.two_pi_pos.le]
  --> ⊢ ∫ (p : ℝ × ℝ), P p ∂mu = ∫ (x : ℝ) in Set.Ioc 0 1, ∫ (y : ℝ) in Set.Ioc 0 (2 * Real.pi), P (x, y) ∂volume ∂volume
  exact integral_prod _ (mi h)
def av (P:ℝ×ℝ→ℝ) := (∫ p,P p ∂mu)/(2*Real.pi)
lemma avb {P:ℝ×ℝ→ℝ} (h:Continuous P) {c:ℝ} (hc:0 ≤ c) (b:∀ x y,x∈Set.Ioo 0 1→P (x,y) ≤ c*(den (x,y))⁻¹) : av P ≤ c*10.398 := by
  have d (x:ℝ) := (((((hasDerivAt_id' x).const_mul 2).sub_const 1).const_mul 16100).arsinh).const_mul (c*Real.pi)
  --> d : ∀ (x : ℝ), HasDerivAt (fun y => c * Real.pi * Real.arsinh (16100 * (2 * y - 1))) (c * Real.pi * (√(1 + (16100 * (2 * x - 1)) ^ 2))⁻¹ • (16100 * (2 * 1))) x
  rw [av,div_le_iff₀ Real.two_pi_pos,me h]
  --> ⊢ ∫ (x : ℝ) in 0..1, ∫ (y : ℝ) in 0..2 * Real.pi, P (x, y) ≤ c * 10.398 * (2 * Real.pi)
  refine (intervalIntegral.integral_le_sub_of_hasDeriv_right_of_le zero_le_one (fun x _=>(d x).continuousAt.continuousWithinAt) (fun x _=>(d x).hasDerivWithinAt) (Continuous.integrableOn_Icc (by fun_prop)) ?_).trans ?_
  --> ⊢ ∀ x ∈ Set.Ioo 0 1, … ≤ c * Real.pi * (√(1 + (16100 * (2 * x - 1)) ^ 2))⁻¹ • (16100 * (2 * 1))
  · intro x hx
    --> x : ℝ;  hx : x ∈ Set.Ioo 0 1
    refine (intervalIntegral.integral_mono (g:=fun y=>c*(den (x,y))⁻¹) Real.two_pi_pos.le (Continuous.intervalIntegrable (by fun_prop) _ _) ((continuous_const.mul (Continuous.inv₀ (by unfold den; fun_prop) fun y=>(denp (x,y)).ne')).intervalIntegrable _ _) fun y=>b x y hx).trans ?_
    --> ⊢ ∫ (u : ℝ) in 0..2 * Real.pi, c * (den (x, u))⁻¹ ≤ …
    have e (y) : den (x,y)=(1+3.9e-9-2*x*(1-x))+2*x*(1-x)*Real.cos y := by dsimp [den]; /-> ⊢ 1 + 39e-10 - 2 * (x * (1 - x)) * (1 - Real.cos y) = … -/ ring
    simp only [e]
    --> ⊢ ∫ (u : ℝ) in 0..2 * Real.pi, c * (1 + 39e-10 - 2 * x * (1 - x) + 2 * x * (1 - x) * Real.cos u)⁻¹ ≤ …
    rw [intervalIntegral.integral_const_mul,pois _ _ (√((1+3.9e-9)*((2*x-1)^2+3.9e-9))) (by positivity) (by rw [Real.sq_sqrt (by positivity)]; ring) (fun y=>e y ▸ denp _)]
    --> ⊢ c * (2 * Real.pi / √((1 + 39e-10) * ((2 * x - 1) ^ 2 + 39e-10))) ≤ …
    have : √(1+(16100*(2*x-1))^2)/16100 ≤ √((1+3.9e-9)*((2*x-1)^2+3.9e-9)) := by
      apply Real.le_sqrt_of_sq_le; rw [div_pow,Real.sq_sqrt (by positivity)]; /-> ⊢ (1 + (16100 * (2 * x - 1)) ^ 2) / 16100 ^ 2 ≤ (1 + 39e-10) * ((2 * x - 1) ^ 2 + 39e-10) -/ linarith [sq_nonneg (2*x-1)]
    refine (mul_le_mul_of_nonneg_left (div_le_div_of_nonneg_left Real.two_pi_pos.le (by positivity) this) hc).trans_eq ?_
    --> ⊢ c * (2 * Real.pi / (√(1 + (16100 * (2 * x - 1)) ^ 2) / 16100)) = …
    rw [smul_eq_mul]; /-> ⊢ … = c * Real.pi * (… * (16100 * (2 * 1))) -/ field_simp
  --> ⊢ c * Real.pi * Real.arsinh (16100 * (2 * 1 - 1)) - c * Real.pi * Real.arsinh (16100 * (2 * 0 - 1)) ≤ c * 10.398 * (2 * Real.pi)
  · have : Real.arsinh 16100 ≤ Real.log (2^15) := by
      apply Real.log_le_log (by positivity)
      --> ⊢ 16100 + √(1 + 16100 ^ 2) ≤ 2 ^ 15
      have : √(1+16100^2) ≤ 16101 := Real.sqrt_le_iff.2 (by norm_num)
      linarith
    rw [Real.log_pow] at this
    --> this : Real.arsinh 16100 ≤ ↑15 * Real.log 2
    have k : Real.arsinh 16100 ≤ 10.398 := by push_cast at this; /-> this : Real.arsinh 16100 ≤ 15 * Real.log 2 -/ linarith [Real.log_two_lt_d9]
    norm_num; /-> ⊢ c * Real.pi * Real.arsinh 16100 + c * Real.pi * Real.arsinh 16100 ≤ c * (5199 / 500) * (2 * Real.pi) -/ linarith [mul_le_mul_of_nonneg_left k (mul_nonneg hc Real.pi_pos.le)]
def Per (P:ℝ×ℝ→ℝ) := Continuous P ∧ (∀ x y,P (x+1,y)=P (x,y)) ∧ ∀ x y,P (x,y+2*Real.pi)=P (x,y)
lemma Per.sh {P} (h:Per P) (p:ℝ×ℝ) : ∫ s,P (p+s) ∂mu=∫ s,P s ∂mu := by
  have c := h.1
  --> c : Continuous P
  obtain ⟨a,b⟩ := p
  --> a b : ℝ  ⊢ ∫ (s : ℝ × ℝ), P ((a, b) + s) ∂mu = ∫ (s : ℝ × ℝ), P s ∂mu
  rw [me c,me (by fun_prop)]
  --> ⊢ ∫ (x : ℝ) in 0..1, ∫ (y : ℝ) in 0..2 * Real.pi, P ((a, b) + (x, y)) = ∫ (x : ℝ) in 0..1, ∫ (y : ℝ) in 0..2 * Real.pi, P (x, y)
  have k (f:ℝ→ℝ) (T a) (h:Function.Periodic f T) : ∫ x in 0..T,f (a+x)=∫ x in 0..T,f x := by
    simpa using h.intervalIntegral_add_eq a 0
  have e (x) := k (fun y=>P (x,y)) _ b (h.2.2 x)
  --> e : ∀ (x : ℝ), ∫ (x_1 : ℝ) in 0..2 * Real.pi, P (x, b + x_1) = ∫ (x_1 : ℝ) in 0..2 * Real.pi, P (x, x_1)
  simp only [Prod.mk_add_mk,e]
  --> ⊢ ∫ (x : ℝ) in 0..1, ∫ (x_1 : ℝ) in 0..2 * Real.pi, P (a + x, x_1) = …
  exact k (fun x=>∫ y in 0..2*Real.pi,P (x,y)) 1 a fun x=>by simp only [h.2.1]
lemma Per.bd {P} (h:Per P) : ∃ C,∀ p,‖P p‖ ≤ C := by
  obtain ⟨C,c⟩ := ((isCompact_Icc (a:=(0:ℝ)) (b:=1)).prod (isCompact_Icc (a:=0) (b:=2*Real.pi))).exists_bound_of_continuousOn h.1.continuousOn
  --> C : ℝ;  c : ∀ x ∈ Set.Icc 0 1 ×ˢ Set.Icc 0 (2 * Real.pi), ‖P x‖ ≤ C
  refine ⟨C,fun ⟨x,y⟩=>?_⟩
  --> x✝ : ℝ × ℝ;  x y : ℝ  ⊢ ‖P (x, y)‖ ≤ C
  obtain ⟨a,ha,e⟩ := Function.Periodic.exists_mem_Ico₀ (f:=fun x=>P (x,y)) (fun x=>h.2.1 x y) one_pos x
  --> a : ℝ;  ha : a ∈ Set.Ico 0 1;  e : P (x, y) = P (a, y)
  obtain ⟨b,hb,f⟩ := Function.Periodic.exists_mem_Ico₀ (f:=fun y=>P (a,y)) (h.2.2 a) Real.two_pi_pos y
  --> b : ℝ;  hb : b ∈ Set.Ico 0 (2 * Real.pi);  f : P (a, y) = P (a, b)
  rw [e,f]; /-> ⊢ ‖P (a, b)‖ ≤ C -/ exact c _ ⟨⟨ha.1,ha.2.le⟩,hb.1,hb.2.le⟩
lemma QP.n {u} (h:QP u) (g:ℝ→ℝ) (c:Continuous g) : Per fun p=>g ‖u p‖ := ⟨c.comp h.1.norm,by simp [h.2.1],by simp [h.2.2]⟩
lemma QP.c {u} (h:QP u) (g:ℂ→ℝ) (c:Continuous g) : Per fun p=>g (star (ff p)*u p) := by
  refine ⟨c.comp (qf.1.star.mul h.1),fun x y=>?_,by simp [h.2.2,fy]⟩
  --> x y : ℝ  ⊢ (fun p => g (star (ff p) * u p)) (x + 1, y) = (fun p => g (star (ff p) * u p)) (x, y)
  have : star (ee y)*ee y=1 := by simp [Complex.conj_mul']
  simp only [fx,h.2.1,star_mul]; congr 1; /-> ⊢ star (ff (x, y)) * star (ee y) * (ee y * u (x, y)) = star (ff (x, y)) * u (x, y) -/ linear_combination star (ff (x,y))*u (x,y)*this
abbrev X := Fin 10→Space
def Av (h:(ℝ×ℝ)→X→ℝ) (v:ℝ) := Integrable (fun p:(ℝ×ℝ)×X=>h p.1 p.2) (mu.prod volume) ∧ ∫ p,h p.1 p.2 ∂mu.prod volume=2*Real.pi*v
lemma Av.add {h g v w} (a:Av h v) (b:Av g w) : Av (fun s x=>h s x+g s x) (v+w) :=
  ⟨a.1.add b.1,by rw [integral_add a.1 b.1,a.2,b.2,mul_add]⟩
lemma Av.sum {n} {h:Fin n→_} {v:Fin n→ℝ} (a:∀ i,Av (h i) (v i)) : Av (fun s x=>∑ i,h i s x) (∑ i,v i) :=
  ⟨integrable_finset_sum _ fun i _=>(a i).1,by rw [integral_finset_sum _ fun i _=>(a i).1,Finset.mul_sum]; /-> ⊢ ∑ i, ∫ (a : (ℝ × ℝ) × X), h i a.1 a.2 ∂mu.prod volume = ∑ i, 2 * Real.pi * v i -/ simp only [(a _).2]⟩
lemma Per.A {P} (h:Per P) {p:X→ℝ×ℝ} (c:Continuous p) {w:X→ℝ} (i:Integrable w) : Av (fun s x=>P (p x+s)*w x) (av P*∫ x,w x) := by
  obtain ⟨C,b⟩ := h.bd
  --> C : ℝ;  b : ∀ (p : ℝ × ℝ), ‖P p‖ ≤ C
  have k := h.1
  --> k : Continuous P
  have j : Integrable (fun q:(ℝ×ℝ)×X=>P (p q.2+q.1)*w q.2) (mu.prod volume) :=
    (i.comp_snd mu).bdd_mul (Continuous.aestronglyMeasurable (by fun_prop)) (ae_of_all _ fun _=>b _)
  refine ⟨j,?_⟩
  --> ⊢ ∫ (p_1 : (ℝ × ℝ) × X), (fun s x => P (p x + s) * w x) p_1.1 p_1.2 ∂mu.prod volume = 2 * Real.pi * (av P * ∫ (x : X), w x)
  rw [integral_prod_symm _ j]; simp only [integral_mul_const,h.sh,integral_const_mul,av]; /-> ⊢ (∫ (s : ℝ × ℝ), P s ∂mu) * ∫ (a : X), w a = 2 * Real.pi * ((∫ (s : ℝ × ℝ), P s ∂mu) / (2 * Real.pi) * ∫ (a : X), w a) -/ field_simp
lemma Av.mul {h v} (a:Av h v) (c:ℝ) : Av (fun s x=>c*h s x) (c*v) :=
  ⟨a.1.const_mul c,by rw [integral_const_mul,a.2]; /-> ⊢ c * (2 * Real.pi * v) = 2 * Real.pi * (c * v) -/ ring⟩
lemma Av.le {h v} (a:Av h v) (c:ℝ) (b:∀ s,Integrable (h s)→c ≤ ∫ x,h s x) : c ≤ v := by
  have := integral_mono_ae (integrable_const c) a.1.integral_prod_left (a.1.prod_right_ae.mono b)
  --> this : ∫ (x : ℝ × ℝ), c ∂mu ≤ ∫ (x : ℝ × ℝ), ∫ (y : X), h (x, y).1 (x, y).2 ∂mu
  rw [←integral_prod _ a.1,a.2,me continuous_const] at this
  --> this : ∫ (x : ℝ) in 0..1, ∫ (y : ℝ) in 0..2 * Real.pi, c ≤ 2 * Real.pi * v
  simp at this; /-> this : 2 * Real.pi * c ≤ 2 * Real.pi * v -/ nlinarith [Real.pi_pos]
def ev (i:Fin 10) (k:Fin 3) : X := Pi.single i (EuclideanSpace.single k 1)
structure Ts (ψ:X→ℂ) : Prop where
  s : ContDiff ℝ ∞ ψ
  c : HasCompactSupport ψ
def AA (b:ℝ) (r:Space) : Space := !₂[-b*r 1/2,b*r 0/2,0]
def DD (b:ℝ) (ψ:X→ℂ) (i k) (x:X) := fderiv ℝ ψ x (ev i k)+I*(AA b (x i) k:ℝ)*ψ x
def NN (ψ:X→ℂ) := ∫ x,‖ψ x‖^2
variable {ψ:X→ℂ}
lemma Ts.dc (h:Ts ψ) (b i k) : Continuous (DD b ψ i k) := by
  have := h.s.continuous
  --> this : Continuous ψ
  have := h.s.continuous_fderiv (by simp)
  --> this : Continuous (fderiv ℝ ψ)
  have : Continuous fun x:X=>AA b (x i) k := by fin_cases k <;> simp [AA] <;> fun_prop
  unfold DD; /-> ⊢ Continuous fun x => (fderiv ℝ ψ x) (ev i k) + I * ↑((AA b (x i)).ofLp k) * ψ x -/ fun_prop
lemma Ts.int (h:Ts ψ) {g:X→ℝ} (c:Continuous g) (z:∀ x,ψ x=0→fderiv ℝ ψ x=0→ g x=0) : Integrable g := …  -- left out, as it's much like another proof
lemma Ts.n (h:Ts ψ) : Integrable fun x=>‖ψ x‖^2 := h.int (h.s.continuous.norm.pow 2) (by simp +contextual)
lemma Ts.d (h:Ts ψ) (b i k) : Integrable fun x=>‖DD b ψ i k x‖^2 := h.int ((h.dc b i k).norm.pow 2) (by simp +contextual [DD])
lemma ld {F} [NormedAddCommGroup F] [NormedSpace ℝ F] {f:X→F} (h:ContDiff ℝ ∞ f) (x v:X) : HasDerivAt (fun t:ℝ=>f (x+t•v)) (fderiv ℝ f x v) 0 :=
  (h.differentiable (by simp) x).hasFDerivAt.hasLineDerivAt v
instance : (volume:Measure X).IsAddHaarMeasure := Measure.pi.isAddHaarMeasure _
lemma Ts.w (h:Ts ψ) {g:X→ℝ} (c:Continuous g) : Integrable fun x=>g x*‖ψ x‖^2 := h.int (c.mul (h.s.continuous.norm.pow 2)) (by simp +contextual)
lemma ibp (h:Ts ψ) (b i k) {g:X→ℝ} (c:ContDiff ℝ ∞ g) (a:ℝ) : ∫ x,(a*fderiv ℝ g x (ev i k)-a^2*g x^2)*‖ψ x‖^2 ≤ NN (DD b ψ i k) := by
  have n := h.s.norm_sq ℝ
  --> n : ContDiff ℝ ∞ fun x => ‖ψ x‖ ^ 2
  have c0 := c.continuous
  --> c0 : Continuous g
  have c1 := c.continuous_fderiv (by simp)
  --> c1 : Continuous (fderiv ℝ g)
  have e (x) := (ld n x (ev i k)).unique (ld h.s x (ev i k)).norm_sq
  --> e : ∀ (x : X), (fderiv ℝ (fun x => ‖ψ x‖ ^ 2) x) (ev i k) = 2 * inner ℝ (ψ (x + 0 • ev i k)) ((fderiv ℝ ψ x) (ev i k))
  have j : Integrable fun x=>g x*fderiv ℝ (fun x=>‖ψ x‖^2) x (ev i k) := h.int (c0.mul ((n.continuous_fderiv (by simp)).clm_apply continuous_const)) (by simp +contextual [e])
  have l := h.w (g:=fun x=>fderiv ℝ g x (ev i k)) (by fun_prop)
  --> l : Integrable (fun x => (fderiv ℝ g x) (ev i k) * ‖ψ x‖ ^ 2) volume
  have p := integral_mul_fderiv_eq_neg_fderiv_mul_of_integrable l j (h.w c0) (fun x _=>c.differentiable (by simp) x) (fun x _=>n.differentiable (by simp) x)
  --> p : ∫ (x : X), g x * (fderiv ℝ (fun x => ‖ψ x‖ ^ 2) x) (ev i k) = -∫ (x : X), (fderiv ℝ g x) (ev i k) * ‖ψ x‖ ^ 2
  refine (integral_mono (h.w (by fun_prop)) ((h.d b i k).fun_add ((l.fun_add j).const_mul a)) fun x=>?_).trans_eq ?_
  --> x : X
  --> ⊢ … ≤ ‖DD b ψ i k x‖ ^ 2 + a * ((fderiv ℝ g x) (ev i k) * ‖ψ x‖ ^ 2 + g x * (fderiv ℝ (fun x => ‖ψ x‖ ^ 2) x) (ev i k))
  · have := sq_nonneg ‖DD b ψ i k x+(a*g x:ℝ)*ψ x‖
    --> this : 0 ≤ ‖DD b ψ i k x + ↑(a * g x) * ψ x‖ ^ 2
    simp only [e]; simp only [ns] at this ⊢; simp [DD,Complex.inner] at this ⊢; linarith
  --> ⊢ ∫ (x : X), ‖DD b ψ i k x‖ ^ 2 + a * ((fderiv ℝ g x) (ev i k) * ‖ψ x‖ ^ 2 + g x * (fderiv ℝ (fun x => ‖ψ x‖ ^ 2) x) (ev i k)) = NN (DD b ψ i k)
  · rw [integral_add (h.d b i k) ((l.fun_add j).const_mul a),integral_const_mul,integral_add l j,p]; /-> ⊢ (∫ (a : X), ‖DD b ψ i k a‖ ^ 2) + a * ((∫ (a : X), (fderiv ℝ g a) (ev i k) * ‖ψ a‖ ^ 2) + -∫ (x : X), (fderiv ℝ g x) (ev i k) * ‖ψ x‖ ^ 2) = NN (DD b ψ i k) -/ simp [NN]
def Bd (ψ:X→ℂ) (g:X→ℝ) (v:ℝ) := Integrable (fun x=>g x*‖ψ x‖^2) ∧ ∫ x,g x*‖ψ x‖^2 ≤ v
lemma reg (h:Ts ψ) (b i) {r:X→Space} (c:ContDiff ℝ ∞ r) (l:∀ x k (t:ℝ),r (x+t•ev i k)=r x+t•EuclideanSpace.single k 1) {a e:ℝ} (ha:0<a) (he:0<e) : ∫ x,(√(‖r x‖^2+e))⁻¹*‖ψ x‖^2 ≤ (a^2*NN ψ+∑ k,NN (DD b ψ i k))/(2*a) := by
  let q x := √(‖r x‖^2+e)
  have qp (x) : 0<q x := by positivity
  have q2 (x) : q x^2=‖r x‖^2+e := Real.sq_sqrt (by positivity)
  have qc : ContDiff ℝ ∞ q := ((c.norm_sq ℝ).add contDiff_const).sqrt fun x=>by positivity
  let g (k:Fin 3) x := r x k/q x
  have gc (k) : ContDiff ℝ ∞ (g k) := (contDiff_euclidean.1 c k).div qc fun x=>(qp x).ne'
  have d (k x) : fderiv ℝ (g k) x (ev i k)=(1-g k x^2)*(q x)⁻¹ := by
    have u := ld (gc k) x (ev i k)
    --> u : HasDerivAt (fun t => g k (x + t • ev i k)) ((fderiv ℝ (g k) x) (ev i k)) 0
    have v := ((hasDerivAt_id' (0:ℝ)).const_add (r x k)).fun_div (((((hasDerivAt_id' (0:ℝ)).smul_const (EuclideanSpace.single k (1:ℝ))).const_add (r x)).norm_sq.add_const e).sqrt (by positivity)) (by positivity)
    --> v : HasDerivAt (fun y => ((r x).ofLp k + y) / √(‖r x + y • EuclideanSpace.single k 1‖ ^ 2 + e)) ((1 * √(‖r x + 0 • EuclideanSpace.single k 1‖ ^ 2 + e) - ((r x).ofLp k + 0) * (2 * inner ℝ (r x + 0 • EuclideanSpace.single k 1) (1 • EuclideanSpace.single k 1) / (2 * √(‖r x + 0 • EuclideanSpace.single k 1‖ ^ 2 + e)))) / √(‖r x + 0 • EuclideanSpace.single k 1‖ ^ 2 + e) ^ 2) 0
    rw [u.unique (v.congr_of_eventuallyEq (.of_forall fun t=>by simp [g,q,l]))]
    --> ⊢ (1 * √(‖r x + 0 • EuclideanSpace.single k 1‖ ^ 2 + e) - ((r x).ofLp k + 0) * (2 * inner ℝ (r x + 0 • EuclideanSpace.single k 1) (1 • EuclideanSpace.single k 1) / (2 * √(‖r x + 0 • EuclideanSpace.single k 1‖ ^ 2 + e)))) / √(‖r x + 0 • EuclideanSpace.single k 1‖ ^ 2 + e) ^ 2 = (1 - g k x ^ 2) * (q x)⁻¹
    simp [EuclideanSpace.inner_single_right,g,q]; /-> ⊢ (√(‖r x‖ ^ 2 + e) - (r x).ofLp k * (2 * (r x).ofLp k / (2 * √(‖r x‖ ^ 2 + e)))) / √(‖r x‖ ^ 2 + e) ^ 2 = (1 - ((r x).ofLp k / √(‖r x‖ ^ 2 + e)) ^ 2) * (√(‖r x‖ ^ 2 + e))⁻¹ -/ field_simp
  have j (k) := h.w (g:=fun x=>a*fderiv ℝ (g k) x (ev i k)-a^2*g k x^2) ((continuous_const.mul (((gc k).continuous_fderiv (by simp)).clm_apply continuous_const)).sub (continuous_const.mul ((gc k).continuous.pow 2)))
  --> j : ∀ (k : Fin 3), Integrable (fun x => (a * (fderiv ℝ (g k) x) (ev i k) - a ^ 2 * g k x ^ 2) * ‖ψ x‖ ^ 2) volume
  have J := integrable_finset_sum Finset.univ fun k _=>j k
  --> J : Integrable (fun a_1 => ∑ i_1, (a * (fderiv ℝ (g i_1) a_1) (ev i i_1) - a ^ 2 * g i_1 a_1 ^ 2) * ‖ψ a_1‖ ^ 2) volume
  rw [le_div_iff₀ (by positivity),←integral_mul_const]
  --> ⊢ ∫ (a_1 : X), (√(‖r a_1‖ ^ 2 + e))⁻¹ * ‖ψ a_1‖ ^ 2 * (2 * a) ≤ a ^ 2 * NN ψ + ∑ k, NN (DD b ψ i k)
  refine (integral_mono ((h.w (g:=fun x=>(q x)⁻¹) (qc.continuous.inv₀ fun x=>(qp x).ne')).mul_const _) ((h.n.const_mul (a^2)).fun_add J) fun x=>?_).trans ?_
  --> x : X
  --> ⊢ (q x)⁻¹ * ‖ψ x‖ ^ 2 * (2 * a) ≤ a ^ 2 * ‖ψ x‖ ^ 2 + ∑ i_1, (a * (fderiv ℝ (g i_1) x) (ev i i_1) - a ^ 2 * g i_1 x ^ 2) * ‖ψ x‖ ^ 2
  · have s : ∑ k,g k x^2 ≤ 1 := by
      simp only [g,div_pow,←Finset.sum_div,←EuclideanSpace.real_norm_sq_eq,q2]
      --> ⊢ ‖r x‖ ^ 2 / (‖r x‖ ^ 2 + e) ≤ 1
      rw [div_le_one (by positivity)]; /-> ⊢ ‖r x‖ ^ 2 ≤ ‖r x‖ ^ 2 + e -/ linarith
    have := mul_le_mul_of_nonneg_right s (show 0 ≤ (a*(q x)⁻¹+a^2)*‖ψ x‖^2 by positivity)
    --> this : (∑ k, g k x ^ 2) * ((a * (q x)⁻¹ + a ^ 2) * ‖ψ x‖ ^ 2) ≤ 1 * ((a * (q x)⁻¹ + a ^ 2) * ‖ψ x‖ ^ 2)
    simp only [d,Fin.sum_univ_three] at this ⊢; /-> this : (g 0 x ^ 2 + g 1 x ^ 2 + g 2 x ^ 2) * ((a * (q x)⁻¹ + a ^ 2) * ‖ψ x‖ ^ 2) ≤ …  ⊢ (q x)⁻¹ * ‖ψ x‖ ^ 2 * (2 * a) ≤ a ^ 2 * ‖ψ x‖ ^ 2 + ((a * ((1 - g 0 x ^ 2) * (q x)⁻¹) - a ^ 2 * g 0 x ^ 2) * ‖ψ x‖ ^ 2 + (a * ((1 - g 1 x ^ 2) * (q x)⁻¹) - a ^ 2 * g 1 x ^ 2) * ‖ψ x‖ ^ 2 + (a * ((1 - g 2 x ^ 2) * (q x)⁻¹) - a ^ 2 * g 2 x ^ 2) * ‖ψ x‖ ^ 2) -/ linarith
  --> ⊢ ∫ (x : X), a ^ 2 * ‖ψ x‖ ^ 2 + ∑ i_1, (a * (fderiv ℝ (g i_1) x) (ev i i_1) - a ^ 2 * g i_1 x ^ 2) * ‖ψ x‖ ^ 2 ≤ a ^ 2 * NN ψ + ∑ k, NN (DD b ψ i k)
  · rw [integral_add (h.n.const_mul _) J,integral_const_mul,integral_finset_sum _ fun k _=>j k]
    --> ⊢ (a ^ 2 * ∫ (a : X), ‖ψ a‖ ^ 2) + ∑ i_1, ∫ (a_1 : X), (a * (fderiv ℝ (g i_1) a_1) (ev i i_1) - a ^ 2 * g i_1 a_1 ^ 2) * ‖ψ a_1‖ ^ 2 ≤ a ^ 2 * NN ψ + ∑ k, NN (DD b ψ i k)
    exact add_le_add le_rfl (Finset.sum_le_sum fun k _=>ibp h b i k (gc k) a)
lemma coul (h:Ts ψ) (b i) {r:X→Space} (c:ContDiff ℝ ∞ r) (l:∀ x k (t:ℝ),r (x+t•ev i k)=r x+t•EuclideanSpace.single k 1) {a:ℝ} (ha:0<a) : Bd ψ (fun x=>‖r x‖⁻¹) ((a^2*NN ψ+∑ k,NN (DD b ψ i k))/(2*a)) := by
  have c0 := c.continuous
  --> c0 : Continuous r
  have p0 := h.s.continuous
  --> p0 : Continuous ψ
  have R (n:ℕ) := reg h b i c l ha (e:=1/(n+1)) (by positivity)
  --> R : ∀ (n : ℕ), ∫ (x : X), (√(‖r x‖ ^ 2 + 1 / (↑n + 1)))⁻¹ * ‖ψ x‖ ^ 2 ≤ (a ^ 2 * NN ψ + ∑ k, NN (DD b ψ i k)) / (2 * a)
  generalize (a^2*NN ψ+∑ k,NN (DD b ψ i k))/(2*a)=C at *
  --> C : ℝ;  R : ∀ (n : ℕ), ∫ (x : X), (√(‖r x‖ ^ 2 + 1 / (↑n + 1)))⁻¹ * ‖ψ x‖ ^ 2 ≤ C
  --> ⊢ Bd ψ (fun x => ‖r x‖⁻¹) C
  have C0 : 0 ≤ C := (integral_nonneg fun x=>by positivity).trans (R 0)
  let F (n:ℕ) x := (√(‖r x‖^2+1/(n+1)))⁻¹*‖ψ x‖^2
  have j (n) : Integrable (F n) := h.w (Continuous.inv₀ (by fun_prop) fun x=>by positivity)
  have L : ∫⁻ x,ENNReal.ofReal (‖r x‖⁻¹*‖ψ x‖^2) ≤ ENNReal.ofReal C := by
    refine (lintegral_mono fun x=>?_).trans ((lintegral_liminf_le' (u:=Filter.atTop) fun n=>(j n).aemeasurable.ennreal_ofReal).trans ?_)
    --> x : X
    --> ⊢ ENNReal.ofReal (‖r x‖⁻¹ * ‖ψ x‖ ^ 2) ≤ Filter.liminf (fun i => ENNReal.ofReal (F i x)) Filter.atTop
    · by_cases z : ‖r x‖=0
      --> z : ‖r x‖ = 0
      · simp [z]
      --> z : ¬‖r x‖ = 0
      have t := ((tendsto_one_div_add_atTop_nhds_zero_nat (𝕜:=ℝ)).const_add (‖r x‖^2)).sqrt
      --> t : Filter.Tendsto (fun x_1 => √(‖r x‖ ^ 2 + 1 / (↑x_1 + 1))) Filter.atTop (nhds √(‖r x‖ ^ 2 + 0))
      rw [add_zero,Real.sqrt_sq (norm_nonneg _)] at t
      --> t : Filter.Tendsto (fun x_1 => √(‖r x‖ ^ 2 + 1 / (↑x_1 + 1))) Filter.atTop (nhds ‖r x‖)
      exact (ENNReal.tendsto_ofReal ((t.inv₀ z).mul_const _)).liminf_eq.ge
    --> ⊢ Filter.liminf (fun i => ∫⁻ (a : X), ENNReal.ofReal (F i a)) Filter.atTop ≤ ENNReal.ofReal C
    · refine Filter.liminf_le_of_frequently_le' (.of_forall fun n=>?_)
      --> n : ℕ  ⊢ ∫⁻ (a : X), ENNReal.ofReal (F n a) ≤ ENNReal.ofReal C
      rw [←ofReal_integral_eq_lintegral_ofReal (j n) (ae_of_all _ fun x=>by simp only [Pi.zero_apply,F]; /-> x : X  ⊢ 0 ≤ (√(‖r x‖ ^ 2 + 1 / (↑n + 1)))⁻¹ * ‖ψ x‖ ^ 2 -/ positivity)]
      --> ⊢ ENNReal.ofReal (∫ (x : X), F n x) ≤ ENNReal.ofReal C
      exact ENNReal.ofReal_le_ofReal (R n)
  have p : 0 ≤ᵐ[volume] fun x=>‖r x‖⁻¹*‖ψ x‖^2 := ae_of_all _ fun x=>by simp only [Pi.zero_apply]; /-> x : X  ⊢ 0 ≤ ‖r x‖⁻¹ * ‖ψ x‖ ^ 2 -/ positivity
  have k : Integrable fun x=>‖r x‖⁻¹*‖ψ x‖^2 := ⟨(c0.norm.measurable.inv.mul (p0.norm.pow 2).measurable).aestronglyMeasurable,(hasFiniteIntegral_iff_ofReal p).2 (L.trans_lt ENNReal.ofReal_lt_top)⟩
  rw [←ofReal_integral_eq_lintegral_ofReal k p] at L
  --> L : ENNReal.ofReal (∫ (x : X), ‖r x‖⁻¹ * ‖ψ x‖ ^ 2) ≤ ENNReal.ofReal C
  exact ⟨k,(ENNReal.ofReal_le_ofReal_iff C0).1 L⟩
lemma Bd.sum {n} (s:Finset (Fin n)) {g:Fin n→X→ℝ} {v:Fin n→ℝ} (h:∀ i∈s,Bd ψ (g i) (v i)) : Bd ψ (fun x=>∑ i∈s,g i x) (∑ i∈s,v i) := by
  simp only [Bd,Finset.sum_mul]
  --> ⊢ Integrable (fun x => ∑ i ∈ s, g i x * ‖ψ x‖ ^ 2) volume ∧ ∫ (x : X), ∑ i ∈ s, g i x * ‖ψ x‖ ^ 2 ≤ ∑ i ∈ s, v i
  exact ⟨integrable_finset_sum _ fun i m=>(h i m).1,(integral_finset_sum _ fun i m=>(h i m).1).trans_le (Finset.sum_le_sum fun i m=>(h i m).2)⟩
lemma Bd.mul {g v} (h:Bd ψ g v) {c:ℝ} (p:0 ≤ c) : Bd ψ (fun x=>c*g x) (c*v) := by
  simp only [Bd,mul_assoc,integral_const_mul]; /-> ⊢ Integrable (fun x => c * (g x * ‖ψ x‖ ^ 2)) volume ∧ c * ∫ (a : X), g a * ‖ψ a‖ ^ 2 ≤ c * v -/ exact ⟨h.1.const_mul c,mul_le_mul_of_nonneg_left h.2 p⟩
def ZZ : Fin 4→ℕ := ![4,5,1,1]
def RR : Fin 4→Space := ![!₂[-1.996,0,0],!₂[1.699,0,0],!₂[-4.46,0,0],!₂[3.947,0,0]]
def WW (x:X) := ∑ i,∑ n,(ZZ n:ℝ)*‖x i-RR n‖⁻¹
def UU (x:X) := ∑ i,∑ j∈Finset.Iio i,‖x i-x j‖⁻¹
def TT (b ψ) := ∑ i,∑ k,NN (DD b ψ i k)
lemma N0 (ψ) : 0 ≤ NN ψ := integral_nonneg fun x=>by positivity
lemma T0 (b ψ) : 0 ≤ TT b ψ := Finset.sum_nonneg fun _ _=>Finset.sum_nonneg fun _ _=>N0 _
lemma Ts.W (h:Ts ψ) (b) : Bd ψ WW (1210*NN ψ+TT b ψ/4) := by
  have := Bd.sum .univ fun i _=>Bd.sum .univ fun n _=>(coul h b i (r:=fun x=>x i-RR n) (by fun_prop) (by intros; simp [ev]; abel) (a:=22) (by norm_num)).mul (Nat.cast_nonneg (ZZ n))
  --> this : Bd ψ (fun x => ∑ i, ∑ i_1, ↑(ZZ i_1) * ‖x i - RR i_1‖⁻¹) (∑ i, ∑ i_1, ↑(ZZ i_1) * ((22 ^ 2 * NN ψ + ∑ k, NN (DD b ψ i k)) / (2 * 22)))
  refine ⟨this.1,this.2.trans_eq ?_⟩
  --> ⊢ ∑ i, ∑ i_1, ↑(ZZ i_1) * ((22 ^ 2 * NN ψ + ∑ k, NN (DD b ψ i k)) / (2 * 22)) = 1210 * NN ψ + TT b ψ / 4
  simp [TT,Fin.sum_univ_succ,ZZ]; ring
lemma Ts.U (h:Ts ψ) : Bd ψ UU (23*(NN ψ+TT 0 ψ)) := by
  have := Bd.sum .univ fun i _=>Bd.sum (.Iio i) fun j m=>coul h 0 i (r:=fun x=>x i-x j) (by fun_prop) (by intros; simp [ev,(Finset.mem_Iio.1 m).ne]; abel) one_pos
  --> this : Bd ψ (fun x => ∑ i, ∑ i_1 < i, ‖x i - x i_1‖⁻¹) (∑ i, ∑ i_1 < i, (1 ^ 2 * NN ψ + ∑ k, NN (DD 0 ψ i k)) / (2 * 1))
  refine ⟨this.1,this.2.trans ?_⟩
  --> ⊢ ∑ i, ∑ i_1 < i, (1 ^ 2 * NN ψ + ∑ k, NN (DD 0 ψ i k)) / (2 * 1) ≤ 23 * (NN ψ + TT 0 ψ)
  calc _  ≤  ∑ i:Fin 10,∑ j∈Finset.Iio i,(1^2*NN ψ+TT 0 ψ)/(2*1) := by
        gcongr with i _ j
        --> i : Fin 10;  a✝¹ : i ∈ Finset.univ;  j : Fin 10;  a✝ : j ∈ Finset.Iio i
        --> ⊢ ∑ k, NN (DD 0 ψ i k) ≤ TT 0 ψ
        exact Finset.single_le_sum (f:=fun i=>∑ k,NN (DD 0 ψ i k)) (fun _ _=>Finset.sum_nonneg fun _ _=>N0 _) (Finset.mem_univ i)
    _  ≤  _ := by
        simp only [Finset.sum_const,Fin.card_Iio]; simp [Fin.sum_univ_succ]; linarith [N0 ψ,T0 0 ψ]
def VV := (molecule 10 5 nuclei).potential
lemma Ve (x) : VV x=UU x-WW x+nuclearRepulsion nuclei := by
  simp only [VV,molecule,coulomb,UU,WW,Finset.sum_sub_distrib,Fin.sum_univ_four]
  --> ⊢ ∑ x_1, ∑ j < x_1, 1 / ‖x x_1 - x j‖ - ∑ x_1, (List.map (fun n => n.1 / ‖x x_1 - n.2‖) nuclei).sum + nuclearRepulsion nuclei = ∑ i, ∑ j < i, ‖x i - x j‖⁻¹ - ∑ x_1, (↑(ZZ 0) * ‖x x_1 - RR 0‖⁻¹ + ↑(ZZ 1) * ‖x x_1 - RR 1‖⁻¹ + ↑(ZZ 2) * ‖x x_1 - RR 2‖⁻¹ + ↑(ZZ 3) * ‖x x_1 - RR 3‖⁻¹) + nuclearRepulsion nuclei
  simp [nuclei,ZZ,RR,div_eq_mul_inv,add_assoc]
lemma nr : 0 ≤ nuclearRepulsion nuclei ∧ nuclearRepulsion nuclei ≤ 12 := …  -- left out, as it's much like another proof
lemma Vl (x) : -WW x ≤ VV x := by
  have : 0 ≤ UU x := by unfold UU; /-> ⊢ 0 ≤ ∑ i, ∑ j < i, ‖x i - x j‖⁻¹ -/ positivity
  linarith [Ve x,nr.1]
lemma W0 (x) : 0 ≤ WW x := by unfold WW; /-> ⊢ 0 ≤ ∑ i, ∑ n, ↑(ZZ n) * ‖x i - RR n‖⁻¹ -/ positivity
lemma Ts.V (h:Ts ψ) : Integrable fun x=>VV x*‖ψ x‖^2 := by
  simp only [Ve,add_mul,sub_mul]; /-> ⊢ Integrable (fun x => UU x * ‖ψ x‖ ^ 2 - WW x * ‖ψ x‖ ^ 2 + nuclearRepulsion nuclei * ‖ψ x‖ ^ 2) volume -/ exact (h.U.1.sub (h.W 0).1).add (h.n.const_mul _)
def ed (b) (ψ:X→ℂ) (x) := (∑ i,∑ k,‖DD b ψ i k x‖^2/(2*1))+VV x*‖ψ x‖^2
def QQ (b ψ) := ∫ x,ed b ψ x
lemma Ts.k (h:Ts ψ) (b i) : Integrable fun x=>∑ k,‖DD b ψ i k x‖^2/(2*1) := integrable_finset_sum _ fun k _=>(h.d b i k).div_const _
lemma Ts.e (h:Ts ψ) (b) : Integrable (ed b ψ) := (integrable_finset_sum _ fun i _=>h.k b i).add h.V
lemma Ts.Q (h:Ts ψ) (b) : QQ b ψ=TT b ψ/2+∫ x,VV x*‖ψ x‖^2 := by
  unfold QQ ed
  --> ⊢ ∫ (x : X), ∑ i, ∑ k, ‖DD b ψ i k x‖ ^ 2 / (2 * 1) + VV x * ‖ψ x‖ ^ 2 = …
  rw [integral_add (integrable_finset_sum _ fun i _=>h.k b i) h.V,integral_finset_sum _ fun i _=>h.k b i]
  --> ⊢ (∑ i, ∫ (a : X), ∑ k, ‖DD b ψ i k a‖ ^ 2 / (2 * 1)) + ∫ (a : X), VV a * ‖ψ a‖ ^ 2 = …
  simp only [←Finset.sum_div,integral_div,integral_finset_sum _ fun k _=>h.d b _ k,TT,NN,mul_one]
lemma Ts.lo (h:Ts ψ) (b) : TT b ψ/4-1210*NN ψ ≤ QQ b ψ := by
  have : 0 ≤ ∫ x,VV x*‖ψ x‖^2+WW x*‖ψ x‖^2 := integral_nonneg fun x=>by simp only [Pi.zero_apply]; /-> x : Fin 10 → Space  ⊢ 0 ≤ VV x * ‖ψ x‖ ^ 2 + WW x * ‖ψ x‖ ^ 2 -/ nlinarith [Vl x,sq_nonneg ‖ψ x‖]
  rw [integral_add h.V (h.W b).1] at this
  --> this : 0 ≤ (∫ (a : Fin 10 → Space), VV a * ‖ψ a‖ ^ 2) + ∫ (a : Fin 10 → Space), WW a * ‖ψ a‖ ^ 2
  linarith [h.Q b,(h.W b).2]
lemma Ts.hi (h:Ts ψ) : QQ 0 ψ ≤ 35*NN ψ+24*TT 0 ψ := by
  have := integral_mono h.V (h.U.1.fun_add (h.n.const_mul 12)) fun x=>by simp only [Ve]; /-> x : Fin 10 → Space  ⊢ (UU x - WW x + nuclearRepulsion nuclei) * ‖ψ x‖ ^ 2 ≤ UU x * ‖ψ x‖ ^ 2 + 12 * ‖ψ x‖ ^ 2 -/ nlinarith [W0 x,nr.2,sq_nonneg ‖ψ x‖]
  --> this : ∫ (x : Fin 10 → Space), VV x * ‖ψ x‖ ^ 2 ≤ ∫ (x : Fin 10 → Space), UU x * ‖ψ x‖ ^ 2 + 12 * ‖ψ x‖ ^ 2
  rw [integral_add h.U.1 (h.n.const_mul 12),integral_const_mul,←NN] at this
  --> this : ∫ (x : Fin 10 → Space), VV x * ‖ψ x‖ ^ 2 ≤ (∫ (a : X), UU a * ‖ψ a‖ ^ 2) + 12 * NN ψ
  linarith [h.Q 0,h.U.2,T0 0 ψ]
def Pa (ψ:X→ℂ) := ∀ i j:Fin 10,i≠j→(i.val<5↔j.val<5)→∀ x,ψ (x∘Equiv.swap i j)= -ψ x
def ES (b) := {E|∃ ψ,Ts ψ ∧ Pa ψ ∧ NN ψ=1 ∧ E=QQ b ψ}
def EE (b) := sInf (ES b)
lemma Pa.r (p:Pa ψ) (L:ℂ→L[ℝ]ℝ) : Pauli 5 fun x=>L (ψ x) := fun i j a b x=>by simp [p i j a b x]
lemma Ee (b) : energyInField b 10 5 nuclei=EE b := by
  rw [energyInField,show ((5:ℕ):ℝ)-(10:ℕ)/2=0 by norm_num,mul_zero,add_zero]
  --> ⊢ ((molecule 10 5 nuclei).magneticEnergy fun r => !₂[-b * r.ofLp 1 / 2, b * r.ofLp 0 / 2, 0]) = EE b
  refine congrArg sInf (Set.ext fun E=>⟨?_,?_⟩)
  --> E : ℝ  ⊢ (long)
  · rintro ⟨ψ,s,c,p,q,n,e⟩; exact ⟨ψ,⟨s,c⟩,fun i j a b x=>Complex.ext (p i j a b x) (q i j a b x),n,e⟩
  --> E : ℝ  ⊢ (long)
  · rintro ⟨ψ,h,p,n,e⟩; /-> ψ : X → ℂ;  h : Ts ψ;  p : Pa ψ;  n : NN ψ = 1;  e : E = QQ b ψ  ⊢ (long) -/ exact ⟨ψ,h.s,h.c,p.r Complex.reCLM,p.r Complex.imCLM,n,e⟩
lemma El (b) : ∀ e∈ES b,-1210 ≤ e := by
  rintro _ ⟨ψ,h,p,n,rfl⟩; /-> ψ : X → ℂ;  h : Ts ψ;  p : Pa ψ;  n : NN ψ = 1  ⊢ -1210 ≤ QQ b ψ -/ linarith [h.lo b,T0 b ψ]
lemma Ts.sm (h:Ts ψ) (c:ℝ) : Ts fun x=>c*ψ x := ⟨contDiff_const.mul h.s,h.c.mul_left⟩
lemma homog (h:Ts ψ) (b E) (k:∀ c:ℝ,NN (fun x=>c*ψ x)=1→E ≤ QQ b fun x=>c*ψ x) : E*NN ψ ≤ QQ b ψ := by
  rcases (N0 ψ).eq_or_lt with z|z
  --> z : 0 = NN ψ
  · have := h.lo b; rw [←z] at this ⊢; /-> this : TT b ψ / 4 - 1210 * 0 ≤ QQ b ψ  ⊢ E * 0 ≤ QQ b ψ -/ linarith [T0 b ψ]
  --> z : 0 < NN ψ
  obtain ⟨c,hc⟩ : ∃ c:ℝ,c^2=(NN ψ)⁻¹ := ⟨_,Real.sq_sqrt (by positivity)⟩
  have m (w:ℂ) : ‖c*w‖^2=(NN ψ)⁻¹*‖w‖^2 := by simp [mul_pow,hc]
  have d (i k x) : DD b (fun x=>c*ψ x) i k x=c*DD b ψ i k x := by
    simp [DD,fderiv_const_mul (h.s.differentiable (by simp) x)]; /-> ⊢ ↑c * (fderiv ℝ ψ x) (ev i k) + I * ↑((AA b (x i)).ofLp k) * (↑c * ψ x) = ↑c * ((fderiv ℝ ψ x) (ev i k) + I * ↑((AA b (x i)).ofLp k) * ψ x) -/ ring
  have e (x) : ed b (fun x=>c*ψ x) x=(NN ψ)⁻¹*ed b ψ x := by simp only [ed,d,m,←Finset.sum_div,←Finset.mul_sum]; /-> ⊢ ((NN ψ)⁻¹ * ∑ i, ∑ i_1, ‖DD b ψ i i_1 x‖ ^ 2) / (2 * 1) + VV x * ((NN ψ)⁻¹ * ‖ψ x‖ ^ 2) = (NN ψ)⁻¹ * ((∑ i, ∑ i_1, ‖DD b ψ i i_1 x‖ ^ 2) / (2 * 1) + VV x * ‖ψ x‖ ^ 2) -/ ring
  have := k c (by rw [NN]; simp only [m,integral_const_mul]; /-> ⊢ (NN ψ)⁻¹ * ∫ (a : X), ‖ψ a‖ ^ 2 = 1 -/ exact inv_mul_cancel₀ z.ne')
  --> this : E ≤ QQ b fun x => ↑c * ψ x
  simp only [QQ,e,integral_const_mul] at this
  --> this : E ≤ (NN ψ)⁻¹ * ∫ (a : X), ed b ψ a
  exact (le_inv_mul_iff₀' z).1 this
lemma vari (h:Ts ψ) (p:Pa ψ) (b) : EE b*NN ψ ≤ QQ b ψ := homog h b _ fun c n=>
  csInf_le ⟨_,El b⟩ ⟨_,h.sm c,fun i j a b x=>by simp [p i j a b x],n,rfl⟩
lemma D0 (ψ i k x) : DD 0 ψ i k x=fderiv ℝ ψ x (ev i k) := by fin_cases k <;> simp [DD,AA]
lemma Eu (h:Ts ψ) (p:Pa ψ) (n:NN ψ=1) : EE 0 ≤ 59 := by
  have t := T0 0 ψ
  --> t : 0 ≤ TT 0 ψ
  obtain ⟨c,c0,hc⟩ : ∃ c:ℝ,0<c ∧ c^2=(TT 0 ψ+1)⁻¹ := ⟨√_,by positivity,Real.sq_sqrt (by positivity)⟩
  have k : Ts fun x=>ψ (c•x) := ⟨h.s.comp (by fun_prop),h.c.comp_smul c0.ne'⟩
  have v := (vari k (fun i j a b x=>p i j a b (c•x)) 0).trans k.hi
  --> v : (EE 0 * NN fun x => ψ (c • x)) ≤ (35 * NN fun x => ψ (c • x)) + 24 * TT 0 fun x => ψ (c • x)
  obtain ⟨J,J0,j⟩ : ∃ J:ℝ,0<J ∧ ∀ f:X→ℂ,NN (fun x=>f (c•x))=J*NN f :=
    ⟨|(c^Module.finrank ℝ X)⁻¹|,by positivity,fun f=>Measure.integral_comp_smul volume (fun x=>‖f x‖^2) c⟩
  have d (i k) : NN (DD 0 (fun x=>ψ (c•x)) i k)=c^2*(J*NN (DD 0 ψ i k)) := by
    rw [←j]; /-> ⊢ NN (DD 0 (fun x => ψ (c • x)) i k) = c ^ 2 * NN fun x => DD 0 ψ i k (c • x) -/ simp [NN,D0,fderiv_comp_smul,mul_pow,integral_const_mul]
  simp only [TT,d,←Finset.mul_sum] at v
  --> v : (EE 0 * NN fun x => ψ (c • x)) ≤ (35 * NN fun x => ψ (c • x)) + 24 * (c ^ 2 * (J * ∑ i, ∑ i_1, NN (DD 0 ψ i i_1)))
  rw [←TT,j,n] at v
  --> v : EE 0 * (J * 1) ≤ 35 * (J * 1) + 24 * (c ^ 2 * (J * TT 0 ψ))
  have : c^2*TT 0 ψ ≤ 1 := by rw [hc,inv_mul_le_iff₀ (by positivity)]; /-> ⊢ TT 0 ψ ≤ (TT 0 ψ + 1) * 1 -/ linarith
  apply le_of_mul_le_mul_right _ J0; /-> ⊢ EE 0 * J ≤ 59 * J -/ nlinarith
lemma fl {F H} [NormedAddCommGroup F] [NormedSpace ℝ F] [NormedAddCommGroup H] [NormedSpace ℝ H] {f:X→F} (h:ContDiff ℝ ∞ f) (L:F→L[ℝ]H) (x v) : fderiv ℝ (fun x=>L (f x)) x v=L (fderiv ℝ f x v) :=
  congrArg (· v) (L.hasFDerivAt.comp x (h.differentiable (by simp) x).hasFDerivAt).fderiv
lemma Qr {f:X→ℝ} (h:ContDiff ℝ ∞ f) : (molecule 10 5 nuclei).energy f=QQ 0 fun x=>f x := by
  have := fl h Complex.ofRealCLM
  --> this : ∀ (x v : X), (fderiv ℝ (fun x => Complex.ofRealCLM (f x)) x) v = Complex.ofRealCLM ((fderiv ℝ f x) v)
  simp only [Complex.ofRealCLM_apply] at this
  --> this : ∀ (x v : X), (fderiv ℝ (fun x => ↑(f x)) x) v = ↑((fderiv ℝ f x) v)
  simp [QQ,ed,D0,ev,this,Particles.energy,kinetic,VV,molecule]
def GS := (molecule 10 5 nuclei).energy '' {f|(molecule 10 5 nuclei).IsState f}
lemma Gs : GS⊆ES 0 := by
  rintro _ ⟨f,⟨s,c,p,n⟩,rfl⟩
  --> f : (Fin 10 → Space) → ℝ;  s : ContDiff ℝ ∞ f;  c : HasCompactSupport f
  --> p : (molecule 10 5 nuclei).Allowed f;  n : ∫ (x : Fin 10 → Space), f x ^ 2 = 1
  --> ⊢ (molecule 10 5 nuclei).energy f ∈ ES 0
  exact ⟨fun x=>f x,⟨orc.comp s,c.comp_left Complex.ofReal_zero⟩,fun i j a b x=>by simp [p i j a b x],by simpa [NN] using n,Qr s⟩
lemma Gl (E:ℝ) (l:∀ e∈GS,E ≤ e) : ∀ e∈ES 0,E ≤ e := by
  rintro _ ⟨ψ,h,p,n,rfl⟩
  --> ψ : X → ℂ;  h : Ts ψ;  p : Pa ψ;  n : NN ψ = 1  ⊢ E ≤ QQ 0 ψ
  have t (L:ℂ→L[ℝ]ℝ) : Ts fun x=>L (ψ x) := ⟨orc.comp (L.contDiff.comp h.s),h.c.comp_left (g:=fun z=>(L z:ℂ)) (by simp)⟩
  have k (L:ℂ→L[ℝ]ℝ) := homog (t L) 0 E fun c m=>by
    --> L : ℂ →L[ℝ] ℝ;  c : ℝ;  m : (NN fun x => ↑c * ↑(L (ψ x))) = 1  ⊢ E ≤ QQ 0 fun x => ↑c * ↑(L (ψ x))
    have s : ContDiff ℝ ∞ fun x=>c*L (ψ x) := contDiff_const.mul (L.contDiff.comp h.s)
    exact l _ ⟨_,⟨s,h.c.comp_left (g:=fun z=>c*L z) (by simp),fun i j a b x=>by simp [p i j a b x],by simpa [NN,mul_pow] using m⟩,by simpa using Qr s⟩
  --> k : ∀ (L : ℂ →L[ℝ] ℝ), (E * NN fun x => ↑(L (ψ x))) ≤ QQ 0 fun x => ↑(L (ψ x))
  have d (L:ℂ→L[ℝ]ℝ) (x v) : fderiv ℝ (fun x=>(L (ψ x):ℂ)) x v=L (fderiv ℝ ψ x v) := fl h.s (Complex.ofRealCLM.comp L) x v
  have := add_le_add (k Complex.reCLM) (k Complex.imCLM)
  --> this : ((E * NN fun x => ↑(Complex.reCLM (ψ x))) + E * NN fun x => ↑(Complex.imCLM (ψ x))) ≤ (QQ 0 fun x => ↑(Complex.reCLM (ψ x))) + QQ 0 fun x => ↑(Complex.imCLM (ψ x))
  have m (z:ℂ) : ‖(Complex.reCLM z:ℂ)‖^2+‖(Complex.imCLM z:ℂ)‖^2=‖z‖^2 := by rw [ns z]; /-> ⊢ ‖↑(Complex.reCLM z)‖ ^ 2 + ‖↑(Complex.imCLM z)‖ ^ 2 = z.re ^ 2 + z.im ^ 2 -/ simp
  unfold NN QQ at this
  --> this : (E * ∫ (x : X), ‖(fun x => ↑(Complex.reCLM (ψ x))) x‖ ^ 2) + E * ∫ (x : X), ‖(fun x => ↑(Complex.imCLM (ψ x))) x‖ ^ 2 ≤ (∫ (x : X), ed 0 (fun x => ↑(Complex.reCLM (ψ x))) x) + ∫ (x : X), ed 0 (fun x => ↑(Complex.imCLM (ψ x))) x
  rw [←mul_add,←integral_add (t _).n (t _).n,←integral_add ((t _).e 0) ((t _).e 0)] at this
  --> this : E * ∫ (a : X), ‖↑(Complex.reCLM (ψ a))‖ ^ 2 + ‖↑(Complex.imCLM (ψ a))‖ ^ 2 ≤ ∫ (a : X), ed 0 (fun x => ↑(Complex.reCLM (ψ x))) a + ed 0 (fun x => ↑(Complex.imCLM (ψ x))) a
  simp only [m] at this
  --> this : E * ∫ (a : X), ‖ψ a‖ ^ 2 ≤ …
  rw [←NN,n,mul_one] at this
  --> this : E ≤ ∫ (a : X), ed 0 (fun x => ↑(Complex.reCLM (ψ x))) a + ed 0 (fun x => ↑(Complex.imCLM (ψ x))) a
  refine this.trans_eq (integral_congr_ae (ae_of_all _ fun x=>?_))
  --> x : X
  --> ⊢ (fun a => ed 0 (fun x => ↑(Complex.reCLM (ψ x))) a + ed 0 (fun x => ↑(Complex.imCLM (ψ x))) a) x = ed 0 ψ x
  simp only [ed,D0,d]; rw [add_add_add_comm]
  --> ⊢ ∑ x_1, ∑ x_2, ‖↑(Complex.reCLM ((fderiv ℝ ψ x) (ev x_1 x_2)))‖ ^ 2 / (2 * 1) + ∑ x_1, ∑ x_2, ‖↑(Complex.imCLM ((fderiv ℝ ψ x) (ev x_1 x_2)))‖ ^ 2 / (2 * 1) + (VV x * ‖↑(Complex.reCLM (ψ x))‖ ^ 2 + VV x * ‖↑(Complex.imCLM (ψ x))‖ ^ 2) = ∑ x_1, ∑ x_2, ‖(fderiv ℝ ψ x) (ev x_1 x_2)‖ ^ 2 / (2 * 1) + VV x * ‖ψ x‖ ^ 2
  simp only [←Finset.sum_add_distrib,←add_div,←mul_add,m]
def pp (l m:ℝ) (r:Space) : ℝ×ℝ := (l*r 0,m*r 1)
def ph (l m:ℝ) (s:ℝ×ℝ) (r:Space) := ee (-((l*r 0/2+s.1)*(m*r 1)))
def f1 (l m s r) := ph l m s r*ff (pp l m r+s)
def U3 : Fin 3→ℝ×ℝ→ℂ := ![uu,vv,uu]
lemma q3 (k) : QP (U3 k) := by fin_cases k; /-> ⊢ QP (U3 ((fun i => i) ⟨0, ⋯⟩)) -/ exacts [qu,qv,qu]
lemma f1d (l m s r k) : HasDerivAt (fun t:ℝ=>f1 l m s (r+t•EuclideanSpace.single k 1)) (ph l m s r*((![l,m,0] k:ℝ)*U3 k (pp l m r+s))+I*(AA (l*m) r k:ℝ)*f1 l m s r) 0 := by
  have c (v:Space) (j) : HasDerivAt (fun t:ℝ=>(r+t•v) j) (v j) 0 := by simpa using ((hasDerivAt_id' (0:ℝ)).mul_const (v j)).const_add (r j)
  have a := (c (EuclideanSpace.single k 1) 0).const_mul l
  --> a : HasDerivAt (fun y => l * (r + y • EuclideanSpace.single k 1).ofLp 0) (l * (EuclideanSpace.single k 1).ofLp 0) 0
  have b := (c (EuclideanSpace.single k 1) 1).const_mul m
  --> b : HasDerivAt (fun y => m * (r + y • EuclideanSpace.single k 1).ofLp 1) (m * (EuclideanSpace.single k 1).ofLp 1) 0
  have e (p) (a b:ℝ) : fderiv ℝ ff p (a,b)=a*uu p+b*(vv p+I*p.1*ff p) := by
    rw [show (a,b)=a•((1,0):ℝ×ℝ)+b•(0,1) by simp,map_add,map_smul,map_smul]; /-> ⊢ a • (fderiv ℝ ff p) (1, 0) + b • (fderiv ℝ ff p) (0, 1) = ↑a * uu p + ↑b * (vv p + I * ↑p.1 * ff p) -/ simp [uu,vv]
  refine ((eed (((a.div_const 2).add_const s.1).fun_mul b).fun_neg).mul ((fd _).comp_hasDerivAt 0 ((a.prodMk b).add_const s))).congr_deriv ?_
  rw [e]
  fin_cases k <;> simp [f1,ph,pp,U3,AA] <;> ring
def Ph (l m s) (ψ:X→ℂ) (x:X) := (∏ i,f1 l m s (x i))*ψ x
lemma Ts.P (h:Ts ψ) (l m s) : Ts (Ph l m s ψ) := by
  refine ⟨(contDiff_prod fun i _=>?_).mul h.s,h.c.mul_left⟩
  --> i : Fin 10;  x✝ : i ∈ Finset.univ  ⊢ ContDiff ℝ ∞ fun x => f1 l m s (x i)
  unfold f1 ph pp; /-> ⊢ ContDiff ℝ ∞ fun x => ee (-((l * (x i).ofLp 0 / 2 + s.1) * (m * (x i).ofLp 1))) * ff ((l * (x i).ofLp 0, m * (x i).ofLp 1) + s) -/ fun_prop
lemma Pa.P (p:Pa ψ) (l m s) : Pa (Ph l m s ψ) := fun i j a b x=>by
  --> ⊢ Ph l m s ψ (x ∘ ⇑(Equiv.swap i j)) = -Ph l m s ψ x
  simp [Ph,p i j a b x,Equiv.prod_comp (Equiv.swap i j) fun i=>f1 l m s (x i)]
lemma Pd (h:Ts ψ) (b l m s i k x) : ‖DD (b-l*m) (Ph l m s ψ) i k x‖^2=(∏ j∈Finset.univ.erase i,‖ff (pp l m (x j)+s)‖^2)*‖ff (pp l m (x i)+s)*DD b ψ i k x+(![l,m,0] k:ℝ)*U3 k (pp l m (x i)+s)*ψ x‖^2 := by
  have e (x) : Ph l m s ψ x=(∏ j∈Finset.univ.erase i,f1 l m s (x j))*f1 l m s (x i)*ψ x := by rw [Finset.prod_erase_mul _ _ (Finset.mem_univ i),Ph]
  have d := (ld (h.P l m s).s x (ev i k)).unique ((((f1d l m s (x i) k).const_mul (∏ j∈Finset.univ.erase i,f1 l m s (x j))).fun_mul (ld h.s x (ev i k))).congr_of_eventuallyEq (.of_forall fun t=>by
    --> t : ℝ
    --> ⊢ (fun t => Ph l m s ψ (x + t • ev i k)) t = (fun i_1 => (∏ j ∈ Finset.univ.erase i, f1 l m s (x j)) * f1 l m s (x i + i_1 • EuclideanSpace.single k 1) * ψ (x + i_1 • ev i k)) t
    simp only [e]; congr 2
    --> ⊢ ∏ j ∈ Finset.univ.erase i, f1 l m s ((x + t • ev i k) j) = ∏ j ∈ Finset.univ.erase i, f1 l m s (x j)
    · exact Finset.prod_congr rfl fun j a=>by simp [ev,Finset.ne_of_mem_erase a]
    --> ⊢ f1 l m s ((x + t • ev i k) i) = f1 l m s (x i + t • EuclideanSpace.single k 1)
    · simp [ev]))
  --> d : (fderiv ℝ (Ph l m s ψ) x) (ev i k) = (∏ j ∈ Finset.univ.erase i, f1 l m s (x j)) * (ph l m s (x i) * (↑(![l, m, 0] k) * U3 k (pp l m (x i) + s)) + I * ↑((AA (l * m) (x i)).ofLp k) * f1 l m s (x i)) * ψ (x + 0 • ev i k) + (∏ j ∈ Finset.univ.erase i, f1 l m s (x j)) * f1 l m s (x i + 0 • EuclideanSpace.single k 1) * (fderiv ℝ ψ x) (ev i k)
  have : DD (b-l*m) (Ph l m s ψ) i k x=(∏ j∈Finset.univ.erase i,f1 l m s (x j))*ph l m s (x i)*(ff (pp l m (x i)+s)*DD b ψ i k x+(![l,m,0] k:ℝ)*U3 k (pp l m (x i)+s)*ψ x) := by
    simp only [DD,d,e,zero_smul,add_zero]
    fin_cases k <;> simp [AA,f1] <;> ring
  rw [this]; /-> ⊢ ‖(∏ j ∈ Finset.univ.erase i, f1 l m s (x j)) * ph l m s (x i) * (… + …)‖ ^ 2 = (∏ j ∈ Finset.univ.erase i, ‖ff (pp l m (x j) + s)‖ ^ 2) * ‖ff (pp l m (x i) + s) * DD b ψ i k x + ↑(![l, m, 0] k) * U3 k (pp l m (x i) + s) * ψ x‖ ^ 2 -/ simp only [f1,ph,norm_mul,norm_prod,een,one_mul,mul_one,mul_pow,Finset.prod_pow]
lemma alg (f u D z:ℂ) (l P d:ℝ) (hf:‖f‖^2 ≤ 1) (p0:0 ≤ P) (p1:P ≤ 1) (hd:1-P ≤ d) : P*‖f*D+l*u*z‖^2/(2*1) ≤ ‖D‖^2/(2*1)+20*d*(‖D‖^2/(2*1))+(0.525*l^2*(‖u‖^2*‖z‖^2)+l*((star f*u).re*(star D*z).re+(-(star f*u).im)*(star D*z).im)) := by
  set C := l*((star f*u).re*(star D*z).re+(-(star f*u).im)*(star D*z).im) with hC
  --> ⊢ … ≤ … + (0.525 * l ^ 2 * (‖u‖ ^ 2 * ‖z‖ ^ 2) + C)
  have e (t:ℝ) : ‖t*f*D+l*u*z‖^2=t^2*(‖f‖^2*‖D‖^2)+2*t*C+l^2*(‖u‖^2*‖z‖^2) := by simp only [ns,hC]; simp; /-> ⊢ (t * f.re * D.re - t * f.im * D.im + (l * u.re * z.re - l * u.im * z.im)) ^ 2 + (t * f.re * D.im + t * f.im * D.re + (l * u.re * z.im + l * u.im * z.re)) ^ 2 = t ^ 2 * ((f.re ^ 2 + f.im ^ 2) * (D.re ^ 2 + D.im ^ 2)) + 2 * t * (l * ((f.re * u.re + f.im * u.im) * (D.re * z.re + D.im * z.im) + (f.im * u.re + -(f.re * u.im)) * (D.re * z.im + -(D.im * z.re)))) + l ^ 2 * ((u.re ^ 2 + u.im ^ 2) * (z.re ^ 2 + z.im ^ 2)) -/ ring
  have a := e 1
  --> a : ‖↑1 * f * D + ↑l * u * z‖ ^ 2 = 1 ^ 2 * (‖f‖ ^ 2 * ‖D‖ ^ 2) + 2 * 1 * C + l ^ 2 * (‖u‖ ^ 2 * ‖z‖ ^ 2)
  rw [Complex.ofReal_one,one_mul] at a
  --> a : ‖f * D + ↑l * u * z‖ ^ 2 = 1 ^ 2 * (‖f‖ ^ 2 * ‖D‖ ^ 2) + 2 * 1 * C + l ^ 2 * (‖u‖ ^ 2 * ‖z‖ ^ 2)
  have b := (sq_nonneg _).trans_eq (e (20*(1-P)))
  --> b : 0 ≤ (20 * (1 - P)) ^ 2 * (‖f‖ ^ 2 * ‖D‖ ^ 2) + 2 * (20 * (1 - P)) * C + l ^ 2 * (‖u‖ ^ 2 * ‖z‖ ^ 2)
  have c : (1-P)^2 ≤ d := by nlinarith only [p0,p1,hd]
  rw [a]
  --> ⊢ P * (1 ^ 2 * (‖f‖ ^ 2 * ‖D‖ ^ 2) + 2 * 1 * C + l ^ 2 * (‖u‖ ^ 2 * ‖z‖ ^ 2)) / (2 * 1) ≤ …
  linarith [mul_le_mul_of_nonneg_right hf (show 0 ≤ (P+20*(1-P)^2)*‖D‖^2 by positivity),mul_le_mul_of_nonneg_right c (sq_nonneg ‖D‖),mul_le_mul_of_nonneg_right p1 (show 0 ≤ ‖D‖^2+l^2*(‖u‖^2*‖z‖^2) by positivity)]
lemma prb (r:Fin 10→ℝ) (a:∀ i,0 ≤ r i) (b:∀ i,r i ≤ 1) (s:Finset (Fin 10)) : 0 ≤ ∏ i∈s,r i ∧ ∏ i∈s,r i ≤ 1 ∧ 1-∏ i∈s,r i ≤ ∑ i,(1-r i) := by
  have o (s:Finset (Fin 10)) : ∏ i∈s,r i ≤ 1 := Finset.prod_le_one (fun i _=>a i) fun i _=>b i
  refine ⟨Finset.prod_nonneg fun i _=>a i,o s,le_trans ?_ (Finset.sum_le_univ_sum_of_nonneg (s:=s) fun i=>sub_nonneg.2 (b i))⟩
  --> ⊢ 1 - ∏ i ∈ s, r i ≤ ∑ x ∈ s, (1 - r x)
  induction s using Finset.induction_on with
  --> ⊢ 1 - ∏ i ∈ ∅, r i ≤ ∑ x ∈ ∅, (1 - r x)
  | empty => simp
  --> i : Fin 10;  n : i ∉ s;  h : 1 - ∏ i ∈ s, r i ≤ ∑ x ∈ s, (1 - r x)
  --> ⊢ 1 - ∏ i ∈ insert i s, r i ≤ ∑ x ∈ insert i s, (1 - r x)
  | insert i s n h => rw [Finset.prod_insert n,Finset.sum_insert n]; /-> ⊢ 1 - r i * ∏ x ∈ s, r x ≤ 1 - r i + ∑ x ∈ s, (1 - r x) -/ nlinarith [o s,b i]
lemma step (h:Ts ψ) (p:Pa ψ) (n:NN ψ=1) (b l m E:ℝ) (hE:E ≤ EE (b-l*m)) (E1:E ≤ 62) (q:QQ b ψ ≤ 61) (hl:l^2=0.017/4) (hm:m^2=0.017*4) : E ≤ QQ b ψ+0.974+∑ i,∑ k,![l,m,0] k*(av (fun p=>(star (ff p)*U3 k p).re)*(∫ x,(star (DD b ψ i k x)*ψ x).re)+av (fun p=> -(star (ff p)*U3 k p).im)*∫ x,(star (DD b ψ i k x)*ψ x).im) := by
  have c (i) : Continuous fun x:X=>pp l m (x i) := by unfold pp; /-> ⊢ Continuous fun x => (l * (x i).ofLp 0, m * (x i).ofLp 1) -/ fun_prop
  have cr (i k) (g:ℂ→ℝ) (c:Continuous g) (z:g 0=0) : Integrable fun x=>g (star (DD b ψ i k x)*ψ x) := h.int (c.comp ((h.dc b i k).star.mul h.s.continuous)) (by simp +contextual [z])
  have K := Av.sum fun i=>Av.sum fun k=>((((q3 k).n (·^2) (by fun_prop)).A (c i) h.n).mul (0.525*(![l,m,0] k)^2)).add (((((q3 k).c Complex.re (by fun_prop)).A (c i) (cr i k Complex.re (by fun_prop) rfl)).add (((q3 k).c (fun z=> -z.im) (by fun_prop)).A (c i) (cr i k Complex.im (by fun_prop) rfl))).mul (![l,m,0] k))
  have w1 : Integrable fun x=>20*(ed b ψ x-VV x*‖ψ x‖^2) := ((h.e b).sub h.V).const_mul 20
  have w2 := (h.W b).1.fun_add (h.n.const_mul 62)
  --> w2 : Integrable (fun i => WW i * ‖ψ i‖ ^ 2 + 62 * ‖ψ i‖ ^ 2) volume
  have pe := qf.n (fun r=>1-r^2) (by fun_prop)
  --> pe : Per fun p => 1 - ‖ff p‖ ^ 2
  have R := (K.add (Av.sum fun i=>pe.A (c i) (w1.fun_add w2))).le (E-QQ b ψ) (by
    intro s j
    --> s : ℝ × ℝ  ⊢ (long)
    have H := h.P l m s
    --> H : Ts (Ph l m s ψ)  ⊢ (long)
    have M := integral_mono ((H.e (b-l*m)).fun_add (h.n.const_mul E)) (((h.e b).fun_add (H.n.const_mul E)).fun_add j) (by
      intro x
      --> x : X  ⊢ (long)
      have B := prb (fun j=>‖ff (pp l m (x j)+s)‖^2) (fun _=>sq_nonneg _) fun _=>ff1 _
      --> B : ∀ (s_1 : Finset (Fin 10)), 0 ≤ ∏ i ∈ s_1, ‖ff (pp l m (x i) + s)‖ ^ 2 ∧ ∏ i ∈ s_1, ‖ff (pp l m (x i) + s)‖ ^ 2 ≤ 1 ∧ 1 - ∏ i ∈ s_1, ‖ff (pp l m (x i) + s)‖ ^ 2 ≤ ∑ i, (1 - ‖ff (pp l m (x i) + s)‖ ^ 2)
      --> ⊢ (long)
      have A := Finset.sum_le_sum (s:=.univ) fun i _=>Finset.sum_le_sum (s:=.univ) fun k _=>alg _ (U3 k (pp l m (x i)+s)) (DD b ψ i k x) (ψ x) (![l,m,0] k) _ _ (ff1 (pp l m (x i)+s)) (B (Finset.univ.erase i)).1 (B _).2.1 (B _).2.2
      have e : ‖Ph l m s ψ x‖^2=(∏ j,‖ff (pp l m (x j)+s)‖^2)*‖ψ x‖^2 := by simp only [Ph,f1,ph,norm_mul,norm_prod,een,one_mul,mul_pow,Finset.prod_pow]
      obtain ⟨-,b1,b2⟩ := B .univ
      --> b1 : ∏ i, ‖ff (pp l m (x i) + s)‖ ^ 2 ≤ 1
      --> b2 : 1 - ∏ i, ‖ff (pp l m (x i) + s)‖ ^ 2 ≤ ∑ i, (1 - ‖ff (pp l m (x i) + s)‖ ^ 2)  ⊢ (long)
      simp only [ed,Pd h,e,←Finset.sum_mul]
      generalize ∑ j,(1-‖ff (pp l m (x j)+s)‖^2)=d at A b2 ⊢
      --> d : ℝ;  b2 : 1 - ∏ i, ‖ff (pp l m (x i) + s)‖ ^ 2 ≤ d  ⊢ (long)
      generalize ∏ j,‖ff (pp l m (x j)+s)‖^2=P at b1 b2 ⊢
      --> P : ℝ;  b1 : P ≤ 1;  b2 : 1 - P ≤ d  ⊢ (long)
      have z : (1-P)*(E-VV x) ≤ d*(WW x+62) := by nlinarith only [b1,b2,Vl x,W0 x,E1]
      simp only [Finset.sum_add_distrib,←Finset.mul_sum] at A ⊢
      linarith only [A,mul_le_mul_of_nonneg_right z (sq_nonneg ‖ψ x‖)])
    rw [integral_add (H.e _) (h.n.const_mul E),integral_add ((h.e b).fun_add (H.n.const_mul E)) j,integral_add (h.e b) (H.n.const_mul E),integral_const_mul,integral_const_mul,←NN,←NN,←QQ,←QQ,n] at M
    linarith only [M,(mul_le_mul_of_nonneg_right hE (N0 _)).trans (vari H (p.P l m s) _)])
  rw [integral_add w1 w2,integral_add (h.W b).1 (h.n.const_mul 62),integral_const_mul,integral_const_mul,integral_sub (h.e b) h.V,←QQ,←NN,n] at R
  --> R : E - QQ b ψ ≤ ∑ i, ∑ i_1, (0.525 * ![l, m, 0] i_1 ^ 2 * ((av fun p => ‖U3 i_1 p‖ ^ 2) * 1) + ![l, m, 0] i_1 * (((av fun p => (star (ff p) * U3 i_1 p).re) * ∫ (x : X), (star (DD b ψ i i_1 x) * ψ x).re) + (av fun p => -(star (ff p) * U3 i_1 p).im) * ∫ (x : X), (star (DD b ψ i i_1 x) * ψ x).im)) + ∑ i, (av fun p => 1 - ‖ff p‖ ^ 2) * (20 * (QQ b ψ - ∫ (a : X), VV a * ‖ψ a‖ ^ 2) + ((∫ (a : X), WW a * ‖ψ a‖ ^ 2) + 62 * 1))
  have a := avb pe.1 (by norm_num) fun x y h=>(cell x y h).1
  --> a : (av fun p => 1 - ‖ff p‖ ^ 2) ≤ 8e-9 * 10.398
  have cu := qu.1; have cv := qv.1
  --> cu : Continuous uu;  cv : Continuous vv
  have k := avb (P:=fun p=>‖uu p‖^2+16*‖vv p‖^2) (by fun_prop) (by norm_num) fun x y h=>(cell x y h).2
  --> k : (av fun p => ‖uu p‖ ^ 2 + 16 * ‖vv p‖ ^ 2) ≤ 4.001 * 10.398
  rw [av,integral_add (mi (by fun_prop)) (mi (by fun_prop)),integral_const_mul,add_div,mul_div_assoc,←av,←av] at k
  --> k : ((av fun a => ‖uu a‖ ^ 2) + 16 * av fun a => ‖vv a‖ ^ 2) ≤ 4.001 * 10.398
  have w0 : 0 ≤ ∫ x,WW x*‖ψ x‖^2 := integral_nonneg fun x=>mul_nonneg (W0 x) (sq_nonneg _)
  have z := mul_le_mul a (show 20*(QQ b ψ-∫ x,VV x*‖ψ x‖^2)+((∫ x,WW x*‖ψ x‖^2)+62*1) ≤ 53400 by linarith only [h.Q b,h.lo b,(h.W b).2,n,q]) (by linarith only [h.Q b,T0 b ψ,w0]) (by norm_num)
  --> z : (av fun p => 1 - ‖ff p‖ ^ 2) * (20 * (QQ b ψ - ∫ (x : Fin 10 → Space), VV x * ‖ψ x‖ ^ 2) + ((∫ (x : X), WW x * ‖ψ x‖ ^ 2) + 62 * 1)) ≤ 8e-9 * 10.398 * 53400
  have y : ∑ k,0.525*(![l,m,0] k)^2*(av (fun p=>‖U3 k p‖^2)*1) ≤ 0.0929 := by
    simp [Fin.sum_univ_three,U3,hl,hm]; /-> ⊢ ((0.525 * (17e-3 / 4) * av fun p => ‖uu p‖ ^ 2) + 0.525 * (17e-3 * 4) * av fun p => ‖vv p‖ ^ 2) ≤ 929e-4 -/ linarith only [k]
  simp only [Finset.sum_add_distrib,Finset.sum_const,Finset.card_univ,Fintype.card_fin,nsmul_eq_mul,Nat.cast_ofNat] at R
  --> R : E - QQ b ψ ≤ 10 * ∑ x, 0.525 * ![l, m, 0] x ^ 2 * ((av fun p => ‖U3 x p‖ ^ 2) * 1) + ∑ x, ∑ x_1, ![l, m, 0] x_1 * (((av fun p => (star (ff p) * U3 x_1 p).re) * ∫ (x_2 : X), (star (DD b ψ x x_1 x_2) * ψ x_2).re) + (av fun p => -(star (ff p) * U3 x_1 p).im) * ∫ (x_2 : X), (star (DD b ψ x x_1 x_2) * ψ x_2).im) + 10 * ((av fun p => 1 - ‖ff p‖ ^ 2) * …)
  linarith only [R,z,y]
lemma comp (b t:ℝ) (ht:t^2=1) (ne:(ES b).Nonempty) (u:EE b ≤ 60) : EE (b-0.017*t) ≤ EE b+0.974 := by
  by_contra! c
  --> c : EE b + 0.974 < EE (b - 17e-3 * t)  ⊢ False
  obtain ⟨_,⟨ψ,h,p,n,rfl⟩,q⟩ := exists_lt_of_csInf_lt ne (show EE b< min 61 (EE (b-0.017*t)-0.974) from lt_min (by linarith) (by linarith))
  --> ψ : X → ℂ;  h : Ts ψ;  p : Pa ψ;  n : NN ψ = 1;  q : QQ b ψ < min 61 (EE (b - 17e-3 * t) - 0.974)
  rw [lt_min_iff] at q
  --> q : QQ b ψ < 61 ∧ QQ b ψ < EE (b - 17e-3 * t) - 0.974
  obtain ⟨l,hl⟩ : ∃ l:ℝ,l^2=0.017/4 := ⟨_,Real.sq_sqrt (by norm_num)⟩
  have s (l:ℝ) (hl:l^2=0.017/4) := step h p n b l (l*(4*t)) (min 62 (EE (b-0.017*t))) (by rw [show l*(l*(4*t))=0.017*t by linear_combination 4*t*hl]; exact min_le_right _ _) (min_le_left _ _) q.1.le hl (by rw [mul_pow,mul_pow,hl,ht]; /-> hl✝ : l✝ ^ 2 = 17e-3 / 4  ⊢ 17e-3 / 4 * (4 ^ 2 * 1) = 17e-3 * 4 -/ norm_num)
  --> s : ∀ (l : ℝ), l ^ 2 = 17e-3 / 4 → min 62 (EE (b - 17e-3 * t)) ≤ QQ b ψ + 0.974 + ∑ i, ∑ k, ![l, l * (4 * t), 0] k * (((av fun p => (star (ff p) * U3 k p).re) * ∫ (x : X), (star (DD b ψ i k x) * ψ x).re) + (av fun p => -(star (ff p) * U3 k p).im) * ∫ (x : X), (star (DD b ψ i k x) * ψ x).im)
  have a := s l hl
  --> a : min 62 (EE (b - 17e-3 * t)) ≤ QQ b ψ + 0.974 + ∑ i, ∑ k, ![l, l * (4 * t), 0] k * (((av fun p => (star (ff p) * U3 k p).re) * ∫ (x : X), (star (DD b ψ i k x) * ψ x).re) + (av fun p => -(star (ff p) * U3 k p).im) * ∫ (x : X), (star (DD b ψ i k x) * ψ x).im)
  have d := s (-l) (by rwa [neg_sq])
  --> d : min 62 (EE (b - 17e-3 * t)) ≤ QQ b ψ + 0.974 + ∑ i, ∑ k, ![-l, -l * (4 * t), 0] k * (((av fun p => (star (ff p) * U3 k p).re) * ∫ (x : X), (star (DD b ψ i k x) * ψ x).re) + (av fun p => -(star (ff p) * U3 k p).im) * ∫ (x : X), (star (DD b ψ i k x) * ψ x).im)
  have e (k) : ![-l,-l*(4*t),0] k= -![l,l*(4*t),0] k := by fin_cases k <;> simp
  simp only [e] at d
  --> d : min 62 (EE (b - 17e-3 * t)) ≤ QQ b ψ + 0.974 + ∑ x, ∑ x_1, -![l, l * (4 * t), 0] x_1 * (((av fun p => (star (ff p) * U3 x_1 p).re) * ∫ (x_2 : X), (star (DD b ψ x x_1 x_2) * ψ x_2).re) + (av fun p => -(star (ff p) * U3 x_1 p).im) * ∫ (x_2 : X), (star (DD b ψ x x_1 x_2) * ψ x_2).im)
  simp only [neg_mul,Finset.sum_neg_distrib] at d
  --> d : min 62 (EE (b - 17e-3 * t)) ≤ QQ b ψ + 0.974 + -∑ x, ∑ x_1, ![l, l * (4 * t), 0] x_1 * …
  have : QQ b ψ+0.974< min 62 (EE (b-0.017*t)) := lt_min (by linarith only [q.1]) (by linarith only [q.2])
  linarith only [a,d,this]
lemma fin : -0.974 ≤ quantity ∧ quantity ≤ 0.974 := by
  have e : quantity=EE 0.017-sInf GS := by rw [quantity,Ee]; /-> ⊢ EE 17e-3 - (molecule 10 5 nuclei).groundEnergy = EE 17e-3 - sInf GS -/ rfl
  rcases GS.eq_empty_or_nonempty with z|z
  --> z : GS = ∅
  · have : ES 0.017=∅ := Set.eq_empty_of_forall_notMem (by
      --> ⊢ ∀ (x : ℝ), x ∉ ES 17e-3
      rintro _ ⟨ψ,h,p,n,-⟩
      --> x✝ : ℝ;  ψ : X → ℂ;  h : Ts ψ;  p : Pa ψ;  n : NN ψ = 1  ⊢ False
      linarith [Gl (QQ 0 ψ+1) (by simp [z]) _ ⟨ψ,h,p,n,rfl⟩])
    rw [e,EE,this,z]; /-> ⊢ -0.974 ≤ sInf ∅ - sInf ∅ ∧ sInf ∅ - sInf ∅ ≤ 0.974 -/ norm_num
  --> z : GS.Nonempty
  have ne := z.mono Gs
  --> ne : (ES 0).Nonempty
  have g : sInf GS=EE 0 := le_antisymm (le_csInf ne (Gl _ fun e m=>csInf_le ⟨_,fun e m=>El 0 e (Gs m)⟩ m)) (csInf_le_csInf ⟨_,El 0⟩ z Gs)
  obtain ⟨_,ψ,h,p,n,-⟩ := id ne
  --> w✝ : ℝ;  ψ : X → ℂ;  h : Ts ψ;  p : Pa ψ;  n : NN ψ = 1
  have u := Eu h p n
  --> u : EE 0 ≤ 59
  have a := comp 0 (-1) (by norm_num) ne (by linarith)
  --> a : EE (0 - 17e-3 * -1) ≤ EE 0 + 0.974
  rw [show (0:ℝ)-0.017* -1=0.017 by norm_num] at a
  --> a : EE 17e-3 ≤ EE 0 + 0.974
  have b := comp 0.017 1 (by norm_num) ⟨_,ψ,h,p,n,rfl⟩ (by linarith)
  --> b : EE (17e-3 - 17e-3 * 1) ≤ EE 17e-3 + 0.974
  rw [mul_one,sub_self] at b
  --> b : EE 0 ≤ EE 17e-3 + 0.974
  constructor <;> linarith
theorem main : Facts → Claim (-0.974) ∧ ¬Claim (0.974001) :=
  fun _=>⟨fin.1,fun h=>by unfold Claim at h; /-> h : 0.974001 ≤ quantity  ⊢ False -/ linarith [fin.2]⟩
```
